# A small distortion of C₁₆H₂₉N₅O₇: bounds proved in Lean

## Problem

I want rigorous lower and upper bounds on the change in the ground-state energy of the peptide GSQL (C₁₆H₂₉N₅O₇) when the N21–H52 bond is stretched by about 0.3 bohr, in hartree. The number after an element's symbol is that nucleus's place in the list, counted from 1. The Hamiltonian is the nonrelativistic Coulomb one, with fixed point nuclei, and each energy includes their repulsion. The Lean file below gives their positions in bohr. Each energy is the infimum over states of every spin.

## Result

The exact value is between -14.991 and 14.982.

## The claim in Lean 4

```lean
import Mathlib

open MeasureTheory

abbrev Space := EuclideanSpace ℝ (Fin 3)

/-- `N` quantum particles: their masses, their potential energy, and a condition on their wave function. -/
structure Particles (N : ℕ) where
  mass : Fin N → ℝ
  potential : (Fin N → Space) → ℝ
  Allowed : ((Fin N → Space) → ℝ) → Prop

def Particles.IsState {N : ℕ} (S : Particles N) (ψ : (Fin N → Space) → ℝ) : Prop :=
  ContDiff ℝ (⊤ : ℕ∞) ψ ∧ HasCompactSupport ψ ∧ S.Allowed ψ ∧ ∫ x, ψ x ^ 2 = 1

noncomputable def kinetic {N : ℕ} (mass : Fin N → ℝ) (ψ : (Fin N → Space) → ℝ)
    (x : Fin N → Space) : ℝ :=
  ∑ i, ∑ k, fderiv ℝ ψ x (Pi.single i (EuclideanSpace.single k 1)) ^ 2 / (2 * mass i)

noncomputable def Particles.energy {N : ℕ} (S : Particles N) (ψ : (Fin N → Space) → ℝ) : ℝ :=
  ∫ x, (kinetic S.mass ψ x + S.potential x * ψ x ^ 2)

noncomputable def Particles.groundEnergy {N : ℕ} (S : Particles N) : ℝ :=
  sInf (S.energy '' {ψ | S.IsState ψ})

/-- The Pauli principle for electrons, of which the first `up` have spin up and the rest spin down. -/
def Pauli {N : ℕ} (up : ℕ) (ψ : (Fin N → Space) → ℝ) : Prop :=
  ∀ i j : Fin N, i ≠ j → (i.val < up ↔ j.val < up) → ∀ x, ψ (x ∘ Equiv.swap i j) = -ψ x

/-- The Coulomb energy of electrons at `x`, among nuclei given as (charge, position). -/
noncomputable def coulomb {N : ℕ} (nuclei : List (ℝ × Space)) (x : Fin N → Space) : ℝ :=
  ∑ i, ((∑ j ∈ Finset.Iio i, 1 / ‖x i - x j‖) - (nuclei.map fun n => n.1 / ‖x i - n.2‖).sum)

/-- The Coulomb repulsion of the nuclei, with each pair counted once. -/
noncomputable def nuclearRepulsion : List (ℝ × Space) → ℝ
  | [] => 0
  | n :: rest => (rest.map fun m => n.1 * m.1 / ‖n.2 - m.2‖).sum + nuclearRepulsion rest

/-- `N` electrons, `up` of them with spin up, among fixed nuclei. -/
noncomputable def molecule (N up : ℕ) (nuclei : List (ℝ × Space)) : Particles N where
  mass _ := 1
  potential x := coulomb nuclei x + nuclearRepulsion nuclei
  Allowed := Pauli up

/-- The same particles, with a further condition on their wave function. -/
def Particles.restrict {N : ℕ} (S : Particles N) (P : ((Fin N → Space) → ℝ) → Prop) : Particles N :=
  { S with Allowed := fun ψ => S.Allowed ψ ∧ P ψ }

/-- The same particles, with `V` added to their potential energy. -/
def Particles.perturb {N : ℕ} (S : Particles N) (V : (Fin N → Space) → ℝ) : Particles N :=
  { S with potential := fun x => S.potential x + V x }

/-- The energy levels, by the min-max principle. They are counted from 0, with multiplicity. -/
noncomputable def Particles.level {N : ℕ} (S : Particles N) (k : ℕ) : ℝ :=
  sInf {E | ∃ ψ : Fin (k + 1) → (Fin N → Space) → ℝ, ∀ c : Fin (k + 1) → ℝ, ∑ a, c a ^ 2 = 1 →
    S.IsState (∑ a, c a • ψ a) ∧ S.energy (∑ a, c a • ψ a) ≤ E}

noncomputable def mean {N : ℕ} (f ψ : (Fin N → Space) → ℝ) : ℝ :=
  ∫ x, f x * ψ x ^ 2

/-- The value of `A` in the ground state, or its least value if there are several: the lower limit of
`A ψ` as the energy of `ψ` tends to the lowest. -/
noncomputable def Particles.groundValue {N : ℕ} (S : Particles N) (A : ((Fin N → Space) → ℝ) → ℝ) : ℝ :=
  sSup {a | ∃ ε > 0, ∀ ψ, S.IsState ψ → S.energy ψ ≤ S.groundEnergy + ε → a ≤ A ψ}

noncomputable def moved : List (ℝ × Space) :=
  [(6, !₂[3.553, 8.463, 6.383]), (6, !₂[1.039, 7.086, 6.015]), (6, !₂[-0.102, 6.377, 8.568]),
   (6, !₂[1.477, 4.747, 4.363]), (6, !₂[-0.933, 3.29, 3.66]), (7, !₂[-0.267, 0.993, 2.347]),
   (6, !₂[-1.569, -1.162, 2.711]), (8, !₂[-3.158, -1.412, 4.348]), (6, !₂[-0.807, -3.381, 0.997]),
   (6, !₂[0.737, -5.301, 2.519]), (6, !₂[-0.834, -6.643, 4.525]), (6, !₂[0.782, -8.48, 6.026]),
   (7, !₂[-0.512, -9.741, 7.836]), (8, !₂[3.012, -8.821, 5.655]), (7, !₂[0.63, -2.596, -1.188]),
   (6, !₂[-0.445, -1.856, -3.359]), (8, !₂[-2.681, -2.027, -3.851]), (6, !₂[1.428, -0.733, -5.26]),
   (6, !₂[2.291, 1.9, -4.348]), (8, !₂[3.538, 1.673, -1.984]), (7, !₂[0.133, -0.556, -7.641]),
   (6, !₂[1.28, 0.038, -9.835]), (8, !₂[3.515, 0.556, -9.957]), (6, !₂[-0.43, 0.03, -12.166]),
   (7, !₂[-3.067, -0.608, -11.839]), (6, !₂[-2.697, 4.916, 2.075]), (8, !₂[-3.933, 6.647, 2.861]),
   (8, !₂[-2.717, 4.225, -0.359]), (1, !₂[3.279, 10.167, 7.498]), (1, !₂[4.361, 9.005, 4.571]),
   (1, !₂[4.901, 7.257, 7.363]), (1, !₂[-0.27, 8.358, 5.044]), (1, !₂[1.018, 4.919, 9.488]),
   (1, !₂[-0.159, 8.022, 9.797]), (1, !₂[-2.023, 5.692, 8.343]), (1, !₂[2.717, 3.435, 5.366]),
   (1, !₂[2.43, 5.308, 2.616]), (1, !₂[-1.972, 2.742, 5.364]), (1, !₂[0.891, 1.182, 0.836]),
   (1, !₂[-2.559, -4.246, 0.307]), (1, !₂[1.519, -6.707, 1.227]), (1, !₂[2.32, -4.342, 3.435]),
   (1, !₂[-2.377, -7.686, 3.636]), (1, !₂[-1.67, -5.259, 5.807]), (1, !₂[0.421, -10.973, 8.944]),
   (1, !₂[-2.344, -9.4, 8.188]), (1, !₂[2.492, -2.261, -0.937]), (1, !₂[3.107, -1.938, -5.44]),
   (1, !₂[3.545, 2.679, -5.792]), (1, !₂[0.63, 3.128, -4.145]), (1, !₂[4.91, 2.861, -1.911]),
   (1, !₂[-2.0326, -1.0277, -7.5069]), (1, !₂[0.395, -1.292, -13.524]), (1, !₂[-0.303, 1.915, -13.008]),
   (1, !₂[-3.955, 0.637, -10.686]), (1, !₂[-3.279, -2.375, -11.13]), (1, !₂[-3.945, 5.221, -1.288])]

noncomputable def nuclei : List (ℝ × Space) :=
  [(6, !₂[3.553, 8.463, 6.383]), (6, !₂[1.039, 7.086, 6.015]), (6, !₂[-0.102, 6.377, 8.568]),
   (6, !₂[1.477, 4.747, 4.363]), (6, !₂[-0.933, 3.29, 3.66]), (7, !₂[-0.267, 0.993, 2.347]),
   (6, !₂[-1.569, -1.162, 2.711]), (8, !₂[-3.158, -1.412, 4.348]), (6, !₂[-0.807, -3.381, 0.997]),
   (6, !₂[0.737, -5.301, 2.519]), (6, !₂[-0.834, -6.643, 4.525]), (6, !₂[0.782, -8.48, 6.026]),
   … (13 more lines like those above)
   (1, !₂[-1.74, -0.964, -7.525]), (1, !₂[0.395, -1.292, -13.524]), (1, !₂[-0.303, 1.915, -13.008]),
   (1, !₂[-3.955, 0.637, -10.686]), (1, !₂[-3.279, -2.375, -11.13]), (1, !₂[-3.945, 5.221, -1.288])]

noncomputable def quantity : ℝ :=
  (molecule 216 108 moved).groundEnergy
    - (molecule 216 108 nuclei).groundEnergy

def Claim (bound : ℝ) : Prop :=
  bound ≤ quantity
```

## Numerical facts

These assertions were checked in ball arithmetic. The proof assumes them, as the proposition `Facts` about exact real numbers, with their definitions in the namespace `Numerics`. A body of `...` stands for an array in the certificate.

```python
# Left out here: 47 repetitive lines, which define qm_choices, qm_swap, qm_perms, qm_perm, qm_perm_sign, qm_exp_moment, qm_exp_tail, qm_exp_between, qm_exp_two_centre, qm_exp_quadrant, qm_hylleraas, lagc.

def tailT(a: Real, k: Real, l: Nat, j: Nat, t: Real, x: Real) -> Real:
    return exp(a*t**2)*sum(lagc(k,l,j,i)*lagc(k,l,j,m)*qm_exp_tail(2*l+2+i+m,2*k+2*a*t,x) for i in range(j+1) for m in range(j+1))
def tailB(a: Real, k: Real, l: Nat, j: Nat, h: Real, n: Nat, x: Real) -> Real:
    return tailT(a,k,l,j,x+h/2,x) if n==0 else tailT(a,k,l,j,x+h/2,x)-tailT(a,k,l,j,x+h/2,x+h)+tailB(a,k,l,j,h,n-1,x+h)
def lev(z: Real, n: Nat) -> Real:
    return -(z/(real(n)+1))**2/2
def occ(a: Real, z: Real, l: Nat, j: Nat) -> Real:
    k=z/(real(j)+l+1)
    return (sqrt(z)/(real(j)+l+1)*(2*k)**(l+1)*sqrt(factorial(j)/factorial(j+2*l+1)))**2*tailB(a,k,l,j,0.05/sqrt(a),80,0)
def trc(a: Real, z: Real, n: Nat) -> Real:
    return sum((2*l+1)*sum((lev(z,n)-lev(z,j+l))*occ(a,z,l,j) for j in range(n-l)) for l in range(n))

def nS(s: Nat) -> Nat: ...
def nW(s: Nat) -> Nat: ...
def nF(s: Nat) -> Nat: ...
def nQ(s: Nat) -> Nat: ...
def sC(s: Nat, i: Nat) -> Nat: ...
def sO(s: Nat, i: Nat) -> Nat: ...
def wS(s: Nat, i: Nat) -> Nat: ...
def wN(s: Nat, i: Nat) -> Nat: ...
def tC(s: Nat) -> Nat: ...
def tA(s: Nat) -> Nat: ...
def mU(s: Nat) -> Real: ...
def cM(s: Nat) -> Real: ...
def sI(s: Nat, i: Nat, j: Nat) -> Real: ...
def wA(s: Nat, i: Nat) -> Real: ...
def wW(s: Nat, i: Nat) -> Real: ...
def wZ(s: Nat, i: Nat) -> Real: ...
def fA(s: Nat, i: Nat) -> Real: ...
def fW(s: Nat, i: Nat) -> Real: ...
def fX(s: Nat, i: Nat, j: Nat) -> Real: ...
def qW(s: Nat, i: Nat) -> Real: ...
def qX(s: Nat, i: Nat, j: Nat) -> Real: ...
def gR(s: Nat, i: Nat) -> Real: ...
def lit0(i: Nat) -> Real:
    return 6.0 if i==0 else 6.0 if i==1 else 6.0 if i==2 else 6.0 if i==3 else 6.0 if i==4 else 7.0 if i==5 else 6.0 if i==6 else 8.0 if i==7 else 6.0 if i==8 else 6.0 if i==9 else 6.0 if i==10 else 6.0 if i==11 else 7.0 if i==12 else 8.0 if i==13 else 7.0 if i==14 else 6.0 if i==15 else 8.0 if i==16 else 6.0 if i==17 else 6.0 if i==18 else 8.0 if i==19 else 7.0 if i==20 else 6.0 if i==21 else 8.0 if i==22 else 6.0 if i==23 else 7.0 if i==24 else 6.0 if i==25 else 8.0 if i==26 else 8.0 if i==27 else 1.0 if i==28 else 1.0 if i==29 else 1.0 if i==30 else 1.0 if i==31 else 1.0 if i==32 else 1.0 if i==33 else 1.0 if i==34 else 1.0 if i==35 else 1.0 if i==36 else 1.0 if i==37 else 1.0 if i==38 else 1.0 if i==39 else 1.0 if i==40 else 1.0 if i==41 else 1.0 if i==42 else 1.0 if i==43 else 1.0 if i==44 else 1.0 if i==45 else 1.0 if i==46 else 1.0 if i==47 else 1.0 if i==48 else 1.0 if i==49 else 1.0 if i==50 else 1.0 if i==51 else 1.0 if i==52 else 1.0 if i==53 else 1.0 if i==54 else 1.0 if i==55 else 1.0 if i==56 else 0
# Left out here: 6 repetitive lines, which define lit1, lit2, lit3.

@table(2,400)
def sZ(s: Nat, i: Nat) -> Real:
    return lit0(i)
def sW(s: Nat, i: Nat) -> Real:
    return 1 if i==57 else -1 if i==51 else 0
@table(2,400,3)
def sX(s: Nat, i: Nat, k: Nat) -> Real:
    j=108-i if s==1 and (i==51 or i==57) else i
    return sI(s,i,k) if 57<i else lit1(j) if k==0 else lit2(j) if k==1 else lit3(j)
@table(2,1000)
def wL(s: Nat, i: Nat) -> Real:
    return lev(wZ(s,i),wN(s,i))-3*wA(s,i)/2
def ap(u: Real, b: Real, e: Real, t: Real, c: Nat) -> Real:
    return abs(b)*t+abs(e) if c==4 else u+b*t if c==3 else b*t
def cv(v: Real, d: Real, w: Real, lo: Real, m: Real, t: Real, c: Nat) -> Real:
    return abs(d)*t+abs((w-v-d*(lo-m))/2) if c==4 else v-d*m+(w-v-d*(lo-m))/2+d*t if c==3 else d*t
def geo(x: Real, y: Real, z: Real, u: Real, v: Real, w: Real, c: Nat) -> Real:
    return 2*x*u if c==0 else 2*y*v if c==1 else 2*z*w if c==2 else x*x+y*y+z*z+(u*u+v*v+w*w)/2 if c==3 else (u*u+v*v+w*w)/2 if c==4 else max(abs(x)-u,0)**2+max(abs(y)-v,0)**2+max(abs(z)-w,0)**2 if c==5 else (max(abs(x)-u,0)**2+max(abs(y)-v,0)**2+max(abs(z)-w,0)**2+(abs(x)+u)**2+(abs(y)+v)**2+(abs(z)+w)**2)/2
def b0(x: Real) -> Real:
    return erf(sqrt(x))/sqrt(x)*sqrt(pi)/2 if 1<x else boys(0,x)
def b1(x: Real, b: Real) -> Real:
    return (b-exp(-x))/(2*x) if 1<x else boys(1,x)
def leaf(s: Nat, x: Real, y: Real, z: Real, u: Real, v: Real, w: Real) -> Nat:
    kk=2*mU(s)/sqrt(pi)
    @table(nS(s),7)
    def GS(i: Nat, c: Nat) -> Real:
        return geo(x-sX(s,i,0),y-sX(s,i,1),z-sX(s,i,2),u,v,w,c)
    @table(nF(s),7)
    def GF(i: Nat, c: Nat) -> Real:
        return geo(x-fX(s,i,0),y-fX(s,i,1),z-fX(s,i,2),u,v,w,c)
    @table(nQ(s),7)
    def GQ(i: Nat, c: Nat) -> Real:
        return geo(x-qX(s,i,0),y-qX(s,i,1),z-qX(s,i,2),u,v,w,c)
    @table(nF(s),2)
    def PF(i: Nat, c: Nat) -> Real:
        return exp(-fA(s,i)*GF(i,5+c))
    @table(nF(s),5)
    def EF(i: Nat, c: Nat) -> Real:
        return ap(0,fW(s,i),0,cv(PF(i,1),-fA(s,i)*PF(i,1),PF(i,0),GF(i,5),GF(i,6),GF(i,c),c),c)
    @table(nW(s),2)
    def PW(i: Nat, c: Nat) -> Real:
        return exp(-wA(s,i)*GS(wS(s,i),5+c))
    @table(nW(s),5)
    def EW(i: Nat, c: Nat) -> Real:
        return ap(0,wW(s,i),0,cv(PW(i,1),-wA(s,i)*PW(i,1),PW(i,0),GS(wS(s,i),5),GS(wS(s,i),6),GS(wS(s,i),c),c),c)
    @table(5)
    def F(c: Nat) -> Real:
        return ap(0.0000001,1,0,sum(EF(i,c) for i in range(nF(s))),c)
    @table(nF(s),5)
    def LF(i: Nat, c: Nat) -> Real:
        return ap(3*fA(s,i)/2,-fA(s,i)**2,0,GF(i,c),c)
    @table(nW(s),5)
    def LW(i: Nat, c: Nat) -> Real:
        return ap(wL(s,i),wA(s,i)**2/2,0,GS(wS(s,i),c),c)
    @table(5)
    def K(c: Nat) -> Real:
        return F(c)+ap(0,-1,0,sum(EW(sO(s,i)+j,c) for i in range(nS(s)) for j in range(sC(s,i))),c)
    @table(nQ(s),2)
    def PQ(i: Nat, c: Nat) -> Real:
        return b0(mU(s)**2*GQ(i,5+c))
    @table(nQ(s),1)
    def DQ(i: Nat, c: Nat) -> Real:
        return -mU(s)**2*b1(mU(s)**2*GQ(i,6),PQ(i,1))
    @table(5)
    def Q(c: Nat) -> Real:
        return sum(ap(0,2*qW(s,i)*kk,0,cv(PQ(i,1),DQ(i,0),PQ(i,0),GQ(i,5),GQ(i,6),GQ(i,c),c),c) for i in range(nQ(s)))
    @table(5)
    def G(c: Nat) -> Real:
        return ap(sqrt(F(3))/2-(sqrt(F(3))-sqrt((F(3)-(abs(F(0))+abs(F(1))+abs(F(2))+F(4)))))**2/(4*sqrt(F(3))),1/(2*sqrt(F(3))),(sqrt(F(3))-sqrt((F(3)-(abs(F(0))+abs(F(1))+abs(F(2))+F(4)))))**2/(4*sqrt(F(3))),F(c),c)
    @table(nS(s),5)
    def C(i: Nat, c: Nat) -> Real:
        return ap(sW(s,i),-sZ(s,i),0,F(c),c)+sum(ap(0,wZ(s,sO(s,i)+j),0,EW(sO(s,i)+j,c),c) for j in range(sC(s,i)))
    @table(nS(s),2)
    def PS(i: Nat, c: Nat) -> Real:
        return 1/sqrt(GS(i,5+c))
    @table(nS(s),5)
    def R(i: Nat, c: Nat) -> Real:
        return cv(PS(i,1),-PS(i,1)**3/2,PS(i,0),GS(i,5),GS(i,6),GS(i,c),c) if GS(i,6)<pi*GS(i,5) else ap(1/sqrt(2*GS(i,6)),0,0,GS(i,c),c)
    @table(5)
    def M(c: Nat) -> Real:
        return ap(cM(s),-kk,0,F(c),c)+(abs(G(3))*Q(4)+abs(Q(3))*G(4)+(abs(G(0))+abs(G(1))+abs(G(2))+G(4))*(abs(Q(0))+abs(Q(1))+abs(Q(2))+Q(4)) if c==4 else G(3)*Q(3) if c==3 else G(3)*Q(c)+Q(3)*G(c))+sum((abs(LF(i,3))*EF(i,4)+abs(EF(i,3))*LF(i,4)+(abs(LF(i,0))+abs(LF(i,1))+abs(LF(i,2))+LF(i,4))*(abs(EF(i,0))+abs(EF(i,1))+abs(EF(i,2))+EF(i,4)) if c==4 else LF(i,3)*EF(i,3) if c==3 else LF(i,3)*EF(i,c)+EF(i,3)*LF(i,c)) for i in range(nF(s)))+sum((abs(C(i,3))*R(i,4)+abs(R(i,3))*C(i,4)+(abs(C(i,0))+abs(C(i,1))+abs(C(i,2))+C(i,4))*(abs(R(i,0))+abs(R(i,1))+abs(R(i,2))+R(i,4)) if c==4 else C(i,3)*R(i,3) if c==3 else C(i,3)*R(i,c)+R(i,3)*C(i,c))+sum((abs(LW(sO(s,i)+j,3))*EW(sO(s,i)+j,4)+abs(EW(sO(s,i)+j,3))*LW(sO(s,i)+j,4)+(abs(LW(sO(s,i)+j,0))+abs(LW(sO(s,i)+j,1))+abs(LW(sO(s,i)+j,2))+LW(sO(s,i)+j,4))*(abs(EW(sO(s,i)+j,0))+abs(EW(sO(s,i)+j,1))+abs(EW(sO(s,i)+j,2))+EW(sO(s,i)+j,4)) if c==4 else LW(sO(s,i)+j,3)*EW(sO(s,i)+j,3) if c==3 else LW(sO(s,i)+j,3)*EW(sO(s,i)+j,c)+EW(sO(s,i)+j,3)*LW(sO(s,i)+j,c)) for j in range(sC(s,i))) for i in range(nS(s)))
    return 1 if 0<(F(3)-(abs(F(0))+abs(F(1))+abs(F(2))+F(4))) and 0<(K(3)-(abs(K(0))+abs(K(1))+abs(K(2))+K(4))) and 0<(M(3)-(abs(M(0))+abs(M(1))+abs(M(2))+M(4))) and all(GS(i,6)<pi*GS(i,5) or 58<=i or 0<(C(i,3)-(abs(C(i,0))+abs(C(i,1))+abs(C(i,2))+C(i,4))) for i in range(nS(s))) else 0
def tree(s: Nat, n: Nat, i: Nat, x: Real, y: Real, z: Real, u: Real, v: Real, w: Real) -> Nat:
    return 0 if n==0 else tree(s,n-1,tC(i)+0,x-u/2,y,z,u/2,v,w)*tree(s,n-1,tC(i)+1,x+u/2,y,z,u/2,v,w) if tA(i)==0 else tree(s,n-1,tC(i)+0,x,y-v/2,z,u,v/2,w)*tree(s,n-1,tC(i)+1,x,y+v/2,z,u,v/2,w) if tA(i)==1 else tree(s,n-1,tC(i)+0,x,y,z-w/2,u,v,w/2)*tree(s,n-1,tC(i)+1,x,y,z+w/2,u,v,w/2) if tA(i)==2 else leaf(s,x,y,z,u,v,w)
def cost(s: Nat) -> Real:
    return sum(wW(s,sO(s,i)+j)*(2*trc(wA(s,sO(s,i)+j),wZ(s,sO(s,i)+j),wN(s,sO(s,i)+j))) for i in range(nS(s)) for j in range(sC(s,i)))+216*cM(s)+sum(qW(s,i)*(2*mU(s)/sqrt(pi)*boys(0,mU(s)**2*((qX(s,i,0)-qX(s,j,0))**2+(qX(s,i,1)-qX(s,j,1))**2+(qX(s,i,2)-qX(s,j,2))**2)))*qW(s,j) for i in range(nQ(s)) for j in range(nQ(s)))
assert all((0<mU(s) and 2*mU(s)/sqrt(pi)<10 and 0.00001<cM(s) and nS(s)<=1000 and nF(s)<=1000) and all(0.001<fA(s,i) and fA(s,i)<10000 and abs(fW(s,i))<=100 and abs(fX(s,i,0))<=1000 and abs(fX(s,i,1))<=1000 and abs(fX(s,i,2))<=1000 for i in range(nF(s))) and all(0<=qW(s,i) for i in range(nQ(s))) and all((i<58 or (sZ(s,i)==0 and sW(s,i)==0)) and sC(s,i)<=1000 and sZ(s,i)<=10 and -1<=sW(s,i) and abs(sX(s,i,0))<=1000 and abs(sX(s,i,1))<=1000 and abs(sX(s,i,2))<=1000 for i in range(nS(s))) and all(wS(s,sO(s,i)+j)==i and 0.001<wA(s,sO(s,i)+j) and 0<wZ(s,sO(s,i)+j) and 0<=wW(s,sO(s,i)+j) and wW(s,sO(s,i)+j)<=100 and -100000<=wL(s,sO(s,i)+j) for i in range(nS(s)) for j in range(sC(s,i))) for s in range(2))
assert all(gR(k,0)<-2000000000000 and 2000000000000<gR(k,16) for k in range(3))
def top(s: Nat, i: Nat, j: Nat, k: Nat) -> Nat:
    return tree(s,400,((i*16+j)*16+k)*2+s,(gR(0,i+1)+gR(0,i))/2,(gR(1,j+1)+gR(1,j))/2,(gR(2,k+1)+gR(2,k))/2,(gR(0,i+1)-gR(0,i))/2,(gR(1,j+1)-gR(1,j))/2,(gR(2,k+1)-gR(2,k))/2)
assert all(top(i%2,i//512,i//32%16,i//2%16)!=0 for i in range(8192))

def rep(s: Nat) -> Real:
    return sum(sZ(s,a)*sZ(s,b)/sqrt(sum((sX(s,a,k)-sX(s,b,k))**2 for k in range(3))) for a in range(57) for b in range(a))
assert 58<=nS(0) and 58<=nS(1)
assert show(cost(0)+rep(1)-rep(0))<14.991
assert show(cost(1)+rep(0)-rep(1))<14.982
```

## Proof

Comments that start with `-->` or `/->` are Lean's own output: what is new in the first goal and its hypotheses before the next tactic, apart from very long entries. In them, … is a subterm that hasn't changed since that goal or hypothesis was last shown.

```lean
-- Left out here: 1245 repetitive declarations (Config, unit, unitOf, …, integral_nonneg).
section
noncomputable section
namespace PP
open QM Finset
variable {N up : ℕ} {ψ φ U : Config N → ℝ}

def den (U φ ψ : Config N → ℝ) (x : Config N) : ℝ :=
  (∑ i, ∑ k, pd (unitOf i k) φ x * pd (unitOf i k) ψ x) / 2 + U x * (φ x * ψ x)
lemma den_int (hU : Weight U) (h : Test φ) (g : Test ψ) : Integrable (den U φ ψ) := by
  unfold den; /-> ⊢ Integrable (fun x => (∑ i, ∑ k, pd (unitOf i k) φ x * pd (unitOf i k) ψ x) / 2 + U x * (φ x * ψ x)) volume -/ fun_prop
def pot (N : ℕ) (L : List (ℝ × Space)) (E : ℝ) (x : Config N) : ℝ := coulomb L x + nuclearRepulsion L - E
lemma pot_mild (L E) : Mild (pot N L E) := by unfold pot; /-> ⊢ Mild fun x => coulomb L x + nuclearRepulsion L - E -/ fun_prop
lemma den_form (up L E) (h : Test φ) (g : Test ψ) :
    ∫ x, den (pot N L E) φ ψ x = form (molecule N up L) φ ψ - E * ∫ x, φ x * ψ x := by
  have := Weight.molecule (N := N) up L
  --> this : Weight (molecule N up L).potential
  rw [form, ← integral_const_mul, ← integral_sub (by fun_prop) (by fun_prop)]
  --> ⊢ … = ∫ (a : Config N), ∑ i, ∑ k, pd (unitOf i k) φ a * pd (unitOf i k) ψ a / (2 * (molecule N up L).mass i) + (molecule N up L).potential a * (φ a * ψ a) - E * (φ a * ψ a)
  congr with x
  --> x : Config N
  --> ⊢ den (pot N L E) φ ψ x = ∑ i, ∑ k, pd (unitOf i k) φ x * pd (unitOf i k) ψ x / (2 * (molecule N up L).mass i) + (molecule N up L).potential x * (φ x * ψ x) - E * (φ x * ψ x)
  simp only [den, pot, molecule, ← sum_div]; /-> ⊢ (∑ i, ∑ k, …) / 2 + (coulomb L x + nuclearRepulsion L - E) * (φ x * ψ x) = (∑ i, ∑ i_1, pd (unitOf i i_1) φ x * pd (unitOf i i_1) ψ x) / (2 * 1) + (coulomb L x + nuclearRepulsion L) * (φ x * ψ x) - E * (φ x * ψ x) -/ ring
def Pos (up : ℕ) (U : Config N → ℝ) := ∀ ψ, Test ψ → Pauli up ψ → 0 ≤ ∫ x, den U ψ ψ x
def Part (up : ℕ) (i : Fin N) (φ : Config N → ℝ) := ∀ p, spinPerm N up p i = i →
  ∀ x, φ (x ∘ spinPerm N up p) = Numerics.qm_perm_sign N up p * φ x
lemma off {x} (h : x ∉ tsupport φ) : φ x = 0 ∧ ∀ v, pd v φ x = 0 :=
  ⟨image_eq_zero_of_notMem_tsupport h, fun v => by simp [pd, fderiv_of_notMem_tsupport ℝ h]⟩
lemma perm0 (n up i : ℕ) : Numerics.qm_perm n up 0 i = i ∧ Numerics.qm_perm_sign n up 0 = 1 ∧ 0 < Numerics.qm_perms n up := by
  induction n with
  --> ⊢ Numerics.qm_perm 0 up 0 i = i ∧ Numerics.qm_perm_sign 0 up 0 = 1 ∧ 0 < Numerics.qm_perms 0 up
  | zero => unfold Numerics.qm_perm Numerics.qm_perm_sign Numerics.qm_perms; /-> ⊢ (have w := Numerics.qm_choices 0 up; if 0 = 0 then i else Numerics.qm_swap (0 - 1) (0 - 1 - 0 % w) (Numerics.qm_perm (0 - 1) up (0 / w) i)) = i ∧ (have w := Numerics.qm_choices 0 up; if 0 = 0 then 1 else (if 0 % w = 0 then 1 else -1) * Numerics.qm_perm_sign (0 - 1) up (0 / w)) = 1 ∧ 0 < if 0 = 0 then 1 else Numerics.qm_choices 0 up * Numerics.qm_perms (0 - 1) up -/ simp
  | succ n ih =>
    --> ih : Numerics.qm_perm n up 0 i = i ∧ Numerics.qm_perm_sign n up 0 = 1 ∧ 0 < Numerics.qm_perms n up
    --> ⊢ Numerics.qm_perm (n + 1) up 0 i = i ∧ Numerics.qm_perm_sign (n + 1) up 0 = 1 ∧ 0 < Numerics.qm_perms (n + 1) up
    unfold Numerics.qm_perm Numerics.qm_perm_sign Numerics.qm_perms
    --> ⊢ (have w := Numerics.qm_choices (n + 1) up; if n + 1 = 0 then i else Numerics.qm_swap (n + 1 - 1) (n + 1 - 1 - 0 % w) (Numerics.qm_perm (n + 1 - 1) up (0 / w) i)) = i ∧ (have w := Numerics.qm_choices (n + 1) up; if n + 1 = 0 then 1 else (if 0 % w = 0 then 1 else -1) * Numerics.qm_perm_sign (n + 1 - 1) up (0 / w)) = 1 ∧ 0 < if n + 1 = 0 then 1 else Numerics.qm_choices (n + 1) up * Numerics.qm_perms (n + 1 - 1) up
    simp [ih, Numerics.qm_swap, Antisymmetry.choices_pos]; /-> ⊢ (if i = n then n else if i = n then n else i) = i -/ grind

lemma apart {L E} (H : Pos up (pot N L E)) (h : Test φ) {i} (hp : Part up i φ)
    (hs : ∀ x, φ x ≠ 0 → ∀ j, j ≠ i → ‖x j‖ + 1 ≤ ‖x i‖) : 0 ≤ ∫ x, den (pot N L E) φ φ x := by
  have tp (σ : Equiv.Perm (Fin N)) : Test fun x : Config N => φ (x ∘ σ) :=
    h.comp (.perm σ) (by unfold Function.comp; /-> σ : Equiv.Perm (Fin N)  ⊢ ContDiff ℝ ↑⊤ fun x x_1 => x (σ x_1) -/ fun_prop)
  have ta : Test (antisym up φ) := Test.sum _ fun p _ => (tp _).const_mul _
  have A := H _ ta (pauli_antisym up φ)
  --> A : 0 ≤ ∫ (x : Config N), den (pot N L E) (antisym up φ) (antisym up φ) x
  have key (p) : ∫ x, den (pot N L E) φ (fun x => φ (x ∘ (spinPerm N up p).symm)) x =
      (if spinPerm N up p i = i then Numerics.qm_perm_sign N up p else 0)⁻¹ * ∫ x, den (pot N L E) φ φ x := by
    rw [← integral_const_mul]; congr with x
    --> x : Config N  ⊢ … = … * den (pot N L E) φ φ x
    split_ifs with e
    --> e : (spinPerm N up p) i = i  ⊢ … = (Numerics.qm_perm_sign N up p)⁻¹ * den (pot N L E) φ φ x
    · have : (fun x : Config N => φ (x ∘ (spinPerm N up p).symm)) = fun x => (Numerics.qm_perm_sign N up p)⁻¹ * φ x := by
        ext x
        --> ⊢ φ (x ∘ ⇑(Equiv.symm (spinPerm N up p))) = (Numerics.qm_perm_sign N up p)⁻¹ * φ x
        have a := hp p e (x ∘ (spinPerm N up p).symm)
        --> a : φ ((x ∘ ⇑(Equiv.symm (spinPerm N up p))) ∘ ⇑(spinPerm N up p)) = Numerics.qm_perm_sign N up p * φ (x ∘ ⇑(Equiv.symm (spinPerm N up p)))
        have b : Numerics.qm_perm_sign N up p ≠ 0 := by
          rw [(Antisymmetry.perm_spec up (le_refl N) p).2.2.1]; /-> ⊢ ↑↑(Equiv.Perm.sign (Antisymmetry.perm N up N p)) ≠ 0 -/ simp
        simp only [Function.comp_assoc, Equiv.symm_comp_self, Function.comp_id] at a
        --> a : φ x = Numerics.qm_perm_sign N up p * φ (x ∘ ⇑(Equiv.symm (spinPerm N up p)))
        rw [a]; /-> ⊢ … = (Numerics.qm_perm_sign N up p)⁻¹ * (Numerics.qm_perm_sign N up p * φ (x ∘ ⇑(Equiv.symm (spinPerm N up p)))) -/ field_simp
      rw [this]
      --> ⊢ den (pot N L E) φ (fun x => (Numerics.qm_perm_sign N up p)⁻¹ * φ x) x = …
      simp (disch := fun_prop) only [den, pd_const_mul, mul_left_comm _ (Numerics.qm_perm_sign N up p)⁻¹, ← mul_sum]
      --> ⊢ ((Numerics.qm_perm_sign N up p)⁻¹ * ∑ i, ∑ i_1, pd (unitOf i i_1) φ x * pd (unitOf i i_1) φ x) / 2 + (Numerics.qm_perm_sign N up p)⁻¹ * (pot N L E x * (φ x * φ x)) = (Numerics.qm_perm_sign N up p)⁻¹ * ((∑ i, ∑ k, pd (unitOf i k) φ x * pd (unitOf i k) φ x) / 2 + pot N L E x * (φ x * φ x))
      ring
    --> e : ¬(spinPerm N up p) i = i
    --> ⊢ den (pot N L E) φ (fun x => φ (x ∘ ⇑(Equiv.symm (spinPerm N up p)))) x = 0⁻¹ * den (pot N L E) φ φ x
    · have : x ∉ tsupport φ ∨ x ∉ tsupport fun x : Config N => φ (x ∘ (spinPerm N up p).symm) := by
        generalize spinPerm N up p = σ at *
        --> σ : Equiv.Perm (Fin N);  e : ¬σ i = i
        --> ⊢ x ∉ tsupport φ ∨ x ∉ tsupport fun x => φ (x ∘ ⇑(Equiv.symm σ))
        by_contra! c
        --> c : x ∈ tsupport φ ∧ x ∈ tsupport fun x => φ (x ∘ ⇑(Equiv.symm σ))  ⊢ False
        have a : x ∈ {x : Config N | ‖x (σ.symm i)‖ + 1 ≤ ‖x i‖} :=
          closure_minimal (t := {x : Config N | ‖x (σ.symm i)‖ + 1 ≤ ‖x i‖}) (fun y hy => hs y hy _ (fun q => e (σ.symm_apply_eq.1 q).symm)) (isClosed_le (by fun_prop) (by fun_prop)) c.1
        have b : x ∈ {x : Config N | ‖x i‖ + 1 ≤ ‖x (σ.symm i)‖} :=
          closure_minimal (t := {x : Config N | ‖x i‖ + 1 ≤ ‖x (σ.symm i)‖}) (fun y hy => by simpa using hs _ hy _ e) (isClosed_le (by fun_prop) (by fun_prop)) c.2
        simp only [Set.mem_setOf_eq] at a b; /-> a : ‖x ((Equiv.symm σ) i)‖ + 1 ≤ ‖x i‖;  b : ‖x i‖ + 1 ≤ ‖x ((Equiv.symm σ) i)‖ -/ linarith
      rcases this with c | c <;> obtain ⟨a, b⟩ := off c <;> simp [den, a, b]
  rw [den_form up L E ta ta, form_antisym (Weight.molecule up L) (fun _ _ => rfl) (fun _ _ => molecule_potential_comp ..) h.trial h.trial,
    integral_antisym h.memLp h.memLp, mul_left_comm, ← mul_sub] at A
  --> A : 0 ≤ ↑(Numerics.qm_perms N up) * ((∑ p ∈ range (Numerics.qm_perms N up), Numerics.qm_perm_sign N up p * form (molecule N up L) φ fun x => φ (x ∘ ⇑(Equiv.symm (spinPerm N up p)))) - E * ∑ p ∈ range (Numerics.qm_perms N up), Numerics.qm_perm_sign N up p * ∫ (x : Config N), φ x * φ (x ∘ ⇑(Equiv.symm (spinPerm N up p))))
  have B := nonneg_of_mul_nonneg_right A (by exact_mod_cast (perm0 N up 0).2.2)
  --> B : 0 ≤ (∑ p ∈ range (Numerics.qm_perms N up), Numerics.qm_perm_sign N up p * form (molecule N up L) φ fun x => φ (x ∘ ⇑(Equiv.symm (spinPerm N up p)))) - E * ∑ p ∈ range (Numerics.qm_perms N up), Numerics.qm_perm_sign N up p * ∫ (x : Config N), φ x * φ (x ∘ ⇑(Equiv.symm (spinPerm N up p)))
  rw [mul_sum, ← sum_sub_distrib] at B
  --> B : 0 ≤ ∑ x ∈ range (Numerics.qm_perms N up), ((Numerics.qm_perm_sign N up x * form (molecule N up L) φ fun x_1 => φ (x_1 ∘ ⇑(Equiv.symm (spinPerm N up x)))) - E * (Numerics.qm_perm_sign N up x * ∫ (x_1 : Config N), φ x_1 * φ (x_1 ∘ ⇑(Equiv.symm (spinPerm N up x)))))
  simp only [mul_left_comm E, ← mul_sub, ← den_form up L E h (tp _), key] at B
  --> B : 0 ≤ ∑ x ∈ range (Numerics.qm_perms N up), Numerics.qm_perm_sign N up x * ((if (spinPerm N up x) i = i then Numerics.qm_perm_sign N up x else 0)⁻¹ * ∫ (x : Config N), den (pot N L E) φ φ x)
  simp only [← mul_assoc, ← sum_mul] at B
  --> B : 0 ≤ (∑ i_1 ∈ range (Numerics.qm_perms N up), Numerics.qm_perm_sign N up i_1 * (if (spinPerm N up i_1) i = i then Numerics.qm_perm_sign N up i_1 else 0)⁻¹) * …
  refine nonneg_of_mul_nonneg_right B (sum_pos' (fun p _ => ?_) ⟨0, mem_range.2 (perm0 N up 0).2.2, ?_⟩)
  --> p : ℕ;  x✝ : p ∈ range (Numerics.qm_perms N up)
  --> ⊢ 0 ≤ Numerics.qm_perm_sign N up p * (if (spinPerm N up p) i = i then Numerics.qm_perm_sign N up p else 0)⁻¹
  · by_cases z : Numerics.qm_perm_sign N up p = 0 <;> split_ifs <;> simp [z]
  --> ⊢ 0 < Numerics.qm_perm_sign N up 0 * (if (spinPerm N up 0) i = i then Numerics.qm_perm_sign N up 0 else 0)⁻¹
  · rw [if_pos (Fin.ext (by rw [spinPerm_val, (perm0 ..).1])), (perm0 N up 0).2.1]; /-> ⊢ 0 < 1 * 1⁻¹ -/ norm_num

def VV (L : List (ℝ × Space)) (y : Space) : ℝ := (L.map fun n => n.1 / ‖y - n.2‖).sum
@[fun_prop] lemma VVw (L) (i : Fin N) : Weight fun x : Config N => VV L (x i) := by
  unfold VV
  induction L with
  | nil => simp; fun_prop
  | cons a l ih => simp only [List.map_cons, List.sum_cons]; exact Weight.add (by fun_prop) ih
def wp (L : List (ℝ × Space)) (w : Fin N → ℝ) (x : Config N) : ℝ :=
  ∑ a, ((∑ b ∈ Iio a, (w a + w b) * (1 / ‖x a - x b‖)) - w a * VV L (x a))
def own (L : List (ℝ × Space)) (i : Fin N) := wp L fun a => if a = i then 1 else 0
lemma ownw (L) (i : Fin N) : Weight (own L i) := by
  unfold own
  --> ⊢ Weight (wp L fun a => if a = i then 1 else 0)
  generalize (fun a : Fin N => if a = i then (1:ℝ) else 0) = w
  --> w : Fin N → ℝ  ⊢ Weight (wp L w)
  unfold wp VV; /-> ⊢ Weight fun x => ∑ a, (∑ b < a, (w a + w b) * (1 / ‖x a - x b‖) - w a * (List.map (fun n => n.1 / ‖x a - n.2‖) L).sum) -/ fun_prop
lemma own_sum (L) (w : Fin N → ℝ) (x) : ∑ i, w i * own L i x = wp L w x := by
  simp only [own, wp, mul_sum]
  --> ⊢ ∑ x_1, ∑ i, w x_1 * (∑ x_2 < i, ((if i = x_1 then 1 else 0) + if x_2 = x_1 then 1 else 0) * (1 / ‖x i - x x_2‖) - (if i = x_1 then 1 else 0) * VV L (x i)) = ∑ a, (∑ b < a, (w a + w b) * (1 / ‖x a - x b‖) - w a * VV L (x a))
  rw [sum_comm]; refine sum_congr rfl fun a _ => ?_
  --> a : Fin N;  x✝ : a ∈ univ
  --> ⊢ ∑ x_1, w x_1 * (∑ x_2 < a, ((if a = x_1 then 1 else 0) + if x_2 = x_1 then 1 else 0) * (1 / ‖x a - x x_2‖) - (if a = x_1 then 1 else 0) * VV L (x a)) = … - w a * VV L (x a)
  simp only [mul_sub, sum_sub_distrib, mul_sum]
  --> ⊢ ∑ x_1, ∑ i < a, w x_1 * (((if a = x_1 then 1 else 0) + if i = x_1 then 1 else 0) * (1 / ‖x a - x i‖)) - ∑ x_1, w x_1 * ((if a = x_1 then 1 else 0) * VV L (x a)) = …
  rw [sum_comm]
  --> ⊢ ∑ y < a, ∑ x_1, w x_1 * (((if a = x_1 then 1 else 0) + if y = x_1 then 1 else 0) * (1 / ‖x a - x y‖)) - … = …
  simp [add_mul, mul_add, sum_add_distrib]

lemma chg (A : Config N ≃L[ℝ] Config N) (c) {G : Config N → ℝ} (h : Integrable G) :
    Integrable (fun x => G (A x + c)) ∧ (0 ≤ ∫ x, G (A x + c) → 0 ≤ ∫ x, G x) := …  -- left out, as it's proved elsewhere

lemma removal {L E} (hL : ∀ y, 0 ≤ VV L y) (H : Pos up (pot N L E)) (h : Test φ) {i} (hp : Part up i φ) :
    0 ≤ ∫ x, (den (pot N L E) φ φ x - (gradSqOf i φ x / 2 + own L i x * φ x ^ 2)) := by
  obtain ⟨R, R0, hR⟩ := h.compact.isBounded.exists_pos_norm_le
  --> R : ℝ;  R0 : R > 0;  hR : ∀ x ∈ tsupport φ, ‖x‖ ≤ R
  have w := ownw L i
  --> w : Weight (own L i)
  have I1 : Integrable fun x => den (pot N L E) φ φ x - (gradSqOf i φ x / 2 + own L i x * φ x ^ 2) :=
    (den_int (pot_mild L E).weight h h).sub (by fun_prop)
  obtain ⟨M, hM⟩ : ∃ M : ℝ, M = ∑ a : Fin N, ∑ b ∈ Iio a, 1 := ⟨_, rfl⟩
  have I2 : Integrable fun x => gradSqOf i φ x / 2 + M * φ x ^ 2 := by fun_prop
  suffices k : ∀ t ∈ Set.Ioo (0:ℝ) 1, 0 ≤ ∫ x, ((den (pot N L E) φ φ x - (gradSqOf i φ x / 2 + own L i x * φ x ^ 2)) + t * (gradSqOf i φ x / 2 + M * φ x ^ 2)) by
    --> k : ∀ t ∈ Set.Ioo 0 1, 0 ≤ ∫ (x : Config N), den (pot N L E) φ φ x - (gradSqOf i φ x / 2 + own L i x * φ x ^ 2) + t * (gradSqOf i φ x / 2 + M * φ x ^ 2)
    simp only [integral_add I1 (I2.const_mul _), integral_const_mul] at k
    --> k : ∀ t ∈ Set.Ioo 0 1, 0 ≤ (∫ (a : Config N), den (pot N L E) φ φ a - (gradSqOf i φ a / 2 + own L i a * φ a ^ 2)) + t * ∫ (a : Config N), gradSqOf i φ a / 2 + M * φ a ^ 2
    simpa using le_on_closure k continuousOn_const (by fun_prop) (x := 0) (by simp)
  rintro t ⟨t0, t1⟩
  --> t : ℝ;  t0 : 0 < t;  t1 : t < 1
  obtain ⟨a, ha⟩ := exists_norm_eq Space (c := 2 * R + 1) (by positivity)
  --> a : Space;  ha : ‖a‖ = 2 * R + 1
  let A : Config N ≃L[ℝ] Config N := (LinearEquiv.piCongrRight fun j : Fin N =>
    LinearEquiv.smulOfNeZero ℝ Space (if j = i then t else 1) (by split_ifs <;> positivity)).toContinuousLinearEquiv
  have hA (x j) : A x j = (if j = i then t else 1) • x j := rfl
  clear_value A
  obtain ⟨c, hB⟩ : ∃ c : Config N, ∀ x j, (A x + c) j = if j = i then t • x j + a else x j :=
    ⟨Pi.single i a, fun x j => by by_cases e : j = i <;> simp [hA, e]⟩
  have T : Test fun x => φ (A x + c) := ⟨h.smooth.comp (by fun_prop),
    h.compact.comp_homeomorph (A.toHomeomorph.trans (Homeomorph.addRight c))⟩
  have far (x) (hx : φ (A x + c) ≠ 0) (j) (e : j ≠ i) : ‖x j‖ + 1 ≤ t * ‖x i‖ := by
    have b (j) := (norm_le_pi_norm _ j).trans (hR _ (subset_tsupport _ hx))
    --> b : ∀ (j : Fin N), ‖(A x + c) j‖ ≤ R
    have b1 := b i; have b2 := b j
    --> b1 : ‖(A x + c) i‖ ≤ R;  b2 : ‖(A x + c) j‖ ≤ R
    simp only [hB, e, if_true, if_false] at b1 b2
    --> b1 : ‖t • x i + a‖ ≤ R;  b2 : ‖x j‖ ≤ R
    have := norm_sub_le (t • x i + a) (t • x i)
    --> this : ‖t • x i + a - t • x i‖ ≤ ‖t • x i + a‖ + ‖t • x i‖
    simp [norm_smul, abs_of_pos t0] at this; /-> this : ‖a‖ ≤ ‖t • x i + a‖ + t * ‖x i‖ -/ linarith
  have P := apart H T (i := i) (fun p e x => by
    --> p : ℕ;  e : (spinPerm N up p) i = i;  x : Fin N → Space
    --> ⊢ φ (A (x ∘ ⇑(spinPerm N up p)) + c) = Numerics.qm_perm_sign N up p * φ (A x + c)
    beta_reduce; rw [← hp p e]; congr 1; funext j
    --> j : Fin N  ⊢ (A (x ∘ ⇑(spinPerm N up p)) + c) j = ((A x + c) ∘ ⇑(spinPerm N up p)) j
    have : spinPerm N up p j = i ↔ j = i := ⟨fun q => (spinPerm N up p).injective (q.trans e.symm), fun q => q ▸ e⟩
    simp only [hB, Function.comp_apply, this]) (fun x hx j e => by nlinarith [far x hx j e, norm_nonneg (x i)])
  --> P : 0 ≤ ∫ (x : Config N), den (pot N L E) (fun x => φ (A x + c)) (fun x => φ (A x + c)) x
  have C := chg A c (I1.add (I2.const_mul t))
  refine C.2 (P.trans (integral_mono (den_int (pot_mild L E).weight T T) C.1 fun x => ?_))
  --> x : Config N
  --> ⊢ den (pot N L E) (fun x => φ (A x + c)) (fun x => φ (A x + c)) x ≤ ((fun x => …) + fun x => …) (A x + c)
  have u (j k) : pd (unitOf j k) (fun x => φ (A x + c)) x = (if j = i then t else 1) * pd (unitOf j k) φ (A x + c) := by
    have : A (unitOf j k) = (if j = i then t else 1) • unitOf j k := by
      funext l; rw [hA, Pi.smul_apply]; /-> l : Fin N  ⊢ (if l = i then t else 1) • unitOf j k l = (if j = i then t else 1) • unitOf j k l -/ by_cases e : l = j <;> simp [unitOf, e]
    rw [pd_affine, this, pd, map_smul]; /-> ⊢ (if j = i then t else 1) • (fderiv ℝ φ (A x + c)) (unitOf j k) = … -/ rfl
  have k1 (j) : ∑ k, pd (unitOf j k) (fun x => φ (A x + c)) x * pd (unitOf j k) (fun x => φ (A x + c)) x =
      (∑ k, pd (unitOf j k) φ (A x + c) * pd (unitOf j k) φ (A x + c)) + if j = i then (t^2-1) * gradSqOf j φ (A x + c) else 0 := by
    simp only [u, gradSqOf, Fin.sum_univ_three]; split_ifs <;> ring
  have g0 : 0 ≤ gradSqOf i φ (A x + c) := by unfold gradSqOf; /-> ⊢ 0 ≤ ∑ k, pd (unitOf i k) φ (A x + c) ^ 2 -/ positivity
  have k2 : (coulomb L x - coulomb L (A x + c) + own L i (A x + c)) * φ (A x + c) ^ 2 ≤ t * M * φ (A x + c) ^ 2 := by
    by_cases z : φ (A x + c) = 0
    --> z : φ (A x + c) = 0
    · simp [z]
    --> z : ¬φ (A x + c) = 0
    refine mul_le_mul_of_nonneg_right ?_ (sq_nonneg _)
    --> ⊢ coulomb L x - coulomb L (A x + c) + own L i (A x + c) ≤ t * M
    have f2 (j) (e : j ≠ i) : ‖x i - x j‖⁻¹ ≤ t := by
      rw [← one_div]; apply div_le_of_le_mul₀ (norm_nonneg _) t0.le
      --> ⊢ 1 ≤ t * ‖x i - x j‖
      nlinarith [far x z j e, norm_sub_norm_le (x i) (x j), norm_nonneg (x j)]
    have hy (j) (e : j ≠ i) := (hB x j).trans (if_neg e)
    --> hy : ∀ (j : Fin N), j ≠ i → (A x + c) j = x j
    generalize A x + c = y at hy
    --> y : Config N;  hy : ∀ (j : Fin N), j ≠ i → y j = x j  ⊢ coulomb L x - coulomb L y + own L i y ≤ t * M
    rw [hM, mul_sum, coulomb, coulomb, own, wp, ← sum_sub_distrib, ← sum_add_distrib]
    --> ⊢ ∑ x_1, (∑ j < x_1, 1 / ‖x x_1 - x j‖ - (List.map (fun n => n.1 / ‖x x_1 - n.2‖) L).sum - (∑ j < x_1, 1 / ‖y x_1 - y j‖ - (List.map (fun n => n.1 / ‖y x_1 - n.2‖) L).sum) + (∑ b < x_1, ((if x_1 = i then 1 else 0) + if b = i then 1 else 0) * (1 / ‖y x_1 - y b‖) - (if x_1 = i then 1 else 0) * VV L (y x_1))) ≤ ∑ i, t * ∑ b < i, 1
    refine sum_le_sum fun j _ => ?_
    --> j : Fin N;  x✝ : j ∈ univ
    --> ⊢ ∑ j_1 < j, 1 / ‖x j - x j_1‖ - (List.map (fun n => n.1 / ‖x j - n.2‖) L).sum - (∑ j_1 < j, 1 / ‖y j - y j_1‖ - (List.map (fun n => n.1 / ‖y j - n.2‖) L).sum) + (∑ b < j, ((if j = i then 1 else 0) + if b = i then 1 else 0) * (1 / ‖y j - y b‖) - (if j = i then 1 else 0) * VV L (y j)) ≤ t * ∑ b < j, 1
    have s : ∑ b ∈ Iio j, (1 / ‖x j - x b‖ - 1 / ‖y j - y b‖ + ((if j = i then 1 else 0) + (if b = i then 1 else 0)) * (1 / ‖y j - y b‖)) ≤ t * ∑ b ∈ Iio j, 1 := by
      rw [mul_sum]; refine sum_le_sum fun b _ => ?_
      --> b : Fin N;  x✝ : b ∈ Iio j  ⊢ 1 / ‖x j - x b‖ - 1 / ‖y j - y b‖ + … ≤ t * 1
      by_cases e : j = i <;> by_cases e' : b = i
      --> e : j = i;  e' : b = i
      · simp [e, e', t0.le]
      --> e : j = i;  e' : ¬b = i
      · simpa [e, e'] using f2 b e'
      --> e : ¬j = i;  e' : b = i
      · simpa [e, e', norm_sub_rev] using f2 j e
      --> e : ¬j = i;  e' : ¬b = i
      · simp [e, e', hy, t0.le]
    have v : VV L (y j) - (if j = i then 1 else 0) * VV L (y j) ≤ VV L (x j) := by
      by_cases e : j = i <;> simp [e, hy, hL]
    rw [sum_add_distrib, sum_sub_distrib] at s
    --> s : ∑ x_1 < j, 1 / ‖x j - x x_1‖ - ∑ x < j, 1 / ‖y j - y x‖ + ∑ x < j, ((if j = i then 1 else 0) + if x = i then 1 else 0) * (1 / ‖y j - y x‖) ≤ t * ∑ b < j, 1
    unfold VV at v ⊢; /-> v : (List.map (fun n => n.1 / ‖y j - n.2‖) L).sum - (if j = i then 1 else 0) * (List.map (fun n => n.1 / ‖y j - n.2‖) L).sum ≤ (List.map (fun n => n.1 / ‖x j - n.2‖) L).sum  ⊢ … + (… - (if j = i then 1 else 0) * (List.map (fun n => n.1 / ‖y j - n.2‖) L).sum) ≤ t * ∑ b < j, 1 -/ linarith
  simp only [Pi.add_apply, den, k1, sum_add_distrib, sum_ite_eq', mem_univ, if_true, pot]
  nlinarith [mul_nonneg (mul_nonneg t0.le (sub_nonneg.2 t1.le)) g0]

lemma Ftest {f : Space → ℝ} (hf : ContDiff ℝ (⊤ : ℕ∞) f) (h : Test ψ) : Test fun x => (∑ i, f (x i)) * ψ x :=
  h.smooth_mul (by fun_prop)
lemma Fpd {f : Space → ℝ} (hf : ContDiff ℝ (⊤ : ℕ∞) f) (h : Test ψ) (j k x) :
    pd (unitOf j k) (fun x => (∑ i, f (x i)) * ψ x) x = pd (unit k) f (x j) * ψ x + (∑ i, f (x i)) * pd (unitOf j k) ψ x := by
  have d : Differentiable ℝ f := hf.differentiable (by simp)
  rw [pd_mul (by fun_prop) (by fun_prop), pd_sum]
  --> ⊢ (∑ i, pd (unitOf j k) (fun x => f (x i)) x) * ψ x + … = pd (unit k) f (x j) * ψ x + (∑ i, f (x i)) * pd (unitOf j k) ψ x
  · simp [pd_particle _ _ _ (d _)]
  --> ⊢ ∀ i ∈ univ, DifferentiableAt ℝ (fun x => f (x i)) x
  · intros; /-> a✝ : i✝ ∈ univ  ⊢ DifferentiableAt ℝ (fun x => f (x i✝)) x -/ fun_prop
def loc (f : Space → ℝ) (ψ : Config N → ℝ) (i : Fin N) (x : Config N) : ℝ :=
  (f (x i) * gradSqOf i ψ x + ∑ k, pd (unit k) f (x i) * (ψ x * pd (unitOf i k) ψ x)) / 2
lemma spd {f : Space → ℝ} (hf : ContDiff ℝ (⊤ : ℕ∞) f) (v) : ContDiff ℝ (⊤ : ℕ∞) (pd v f) :=
  (hf.fderiv_right (by simp)).clm_apply contDiff_const
lemma loc_int {f : Space → ℝ} (hf : ContDiff ℝ (⊤ : ℕ∞) f) (h : Test ψ) (i) : Integrable (loc f ψ i) ∧
    ∫ x, loc f ψ i x = (∫ x, f (x i) * gradSqOf i ψ x) / 2 - (∫ x, lap f (x i) * ψ x ^ 2) / 4 := by
  have I {f : Space → ℝ} {φ : Config N → ℝ} (hf : ContDiff ℝ (⊤ : ℕ∞) f) (h : Test φ) : Integrable fun x => f (x i) * φ x :=
    h.integrable_mul (hf.continuous.comp (continuous_apply i))
  have a := I hf (h.gradSqOf i)
  --> a : Integrable (fun x => f (x i) * gradSqOf i ψ x) volume
  have b (k) : Integrable fun x => pd (unit k) f (x i) * (ψ x * pd (unitOf i k) ψ x) := I (spd hf _) (h.mul_smooth (h.pd _).smooth)
  have c := integrable_finsetSum univ fun k _ => b k
  --> c : Integrable (fun a => ∑ i_1, pd (unit i_1) f (a i) * (ψ a * pd (unitOf i i_1) ψ a)) volume
  refine ⟨(a.add c).div_const 2, ?_⟩
  --> ⊢ ∫ (x : Config N), loc f ψ i x = (∫ (x : Config N), f (x i) * gradSqOf i ψ x) / 2 - (∫ (x : Config N), lap f (x i) * ψ x ^ 2) / 4
  have e (k) : ∫ x, pd (unit k) (pd (unit k) f) (x i) * ψ x ^ 2 = -(2 * ∫ x, pd (unit k) f (x i) * (ψ x * pd (unitOf i k) ψ x)) := by
    have s := spd hf (unit k)
    --> s : ContDiff ℝ (↑⊤) (pd (unit k) f)
    have := (h.mul_smooth h.smooth).by_parts (f := fun x => pd (unit k) f (x i)) (by have : ContDiff ℝ 1 (pd (unit k) f) := (s.of_le (by simp)); exact ContDiff.comp (f := fun x : Config N => x i) this (by fun_prop)) (unitOf i k)
    --> this : ∫ (x : Config N), pd (unit k) f (x i) * pd (unitOf i k) (fun x => ψ x * ψ x) x = -∫ (x : Config N), pd (unitOf i k) (fun x => pd (unit k) f (x i)) x * (ψ x * ψ x)
    simp only [pd_particle _ _ _ (s.differentiable (by simp) _), if_true, pd_mul h.differentiableAt h.differentiableAt] at this
    --> this : ∫ (x : Config N), pd (unit k) f (x i) * (pd (unitOf i k) ψ x * ψ x + ψ x * pd (unitOf i k) ψ x) = -∫ (x : Config N), pd (unit k) (pd (unit k) f) (x i) * (ψ x * ψ x)
    simp only [sq]; rw [← neg_eq_iff_eq_neg, ← this, ← integral_const_mul]; congr with x; /-> x : Config N  ⊢ pd (unit k) f (x i) * (pd (unitOf i k) ψ x * ψ x + ψ x * pd (unitOf i k) ψ x) = 2 * (pd (unit k) f (x i) * (ψ x * pd (unitOf i k) ψ x)) -/ ring
  simp only [loc, lap, sum_mul]
  --> ⊢ ∫ (x : Config N), (f (x i) * gradSqOf i ψ x + ∑ k, pd (unit k) f (x i) * (ψ x * pd (unitOf i k) ψ x)) / 2 = … - (∫ (x : Config N), ∑ i_1, pd (unit i_1) (pd (unit i_1) f) (x i) * ψ x ^ 2) / 4
  rw [integral_div, integral_add a c, integral_finsetSum _ fun k _ => b k, integral_finsetSum _ fun k _ => I (spd (spd hf _) _) (h.pow 2)]
  --> ⊢ ((∫ (a : Config N), f (a i) * gradSqOf i ψ a) + ∑ i_1, ∫ (a : Config N), pd (unit i_1) f (a i) * (ψ a * pd (unitOf i i_1) ψ a)) / 2 = … - (∑ i_1, ∫ (a : Config N), pd (unit i_1) (pd (unit i_1) f) (a i) * ψ a ^ 2) / 4
  simp only [e, Fin.sum_univ_three]; ring

lemma lieb {L E} (hL : ∀ y, 0 ≤ VV L y) (H : Pos up (pot N L E)) (h : Test ψ) (hp : Pauli up ψ)
    {f : Space → ℝ} (hf : ContDiff ℝ (⊤ : ℕ∞) f) (f0 : ∀ y, 0 < f y) :
    Integrable (fun x => wp L (fun i => f (x i)) x * ψ x ^ 2) ∧
    (∑ i, ∫ x, loc f ψ i x) + ∫ x, wp L (fun i => f (x i)) x * ψ x ^ 2 ≤ ∫ x, den (pot N L E) (fun x => (∑ i, f (x i)) * ψ x) ψ x := by
  obtain ⟨g, hg, fg⟩ : ∃ g : Space → ℝ, ContDiff ℝ (⊤ : ℕ∞) g ∧ ∀ y, f y = g y * g y :=
    ⟨_, hf.sqrt fun y => (f0 y).ne', fun y => (Real.mul_self_sqrt (f0 y).le).symm⟩
  have d : Differentiable ℝ g := hg.differentiable (by simp)
  have T (i) : Test fun x => g (x i) * ψ x := h.smooth_mul (by fun_prop)
  let r (i : Fin N) (x : Config N) := f (x i) * den (pot N L E) ψ ψ x - f (x i) * gradSqOf i ψ x / 2 - f (x i) * own L i x * ψ x ^ 2
  have K (i) : Integrable (r i) ∧ 0 ≤ ∫ x, r i x := by
    have e : r i = fun x => den (pot N L E) (fun x => g (x i) * ψ x) (fun x => g (x i) * ψ x) x - (gradSqOf i (fun x => g (x i) * ψ x) x / 2 + own L i x * (g (x i) * ψ x) ^ 2) := by
      ext x
      --> x : Config N
      --> ⊢ r i x = den (pot N L E) (fun x => g (x i) * ψ x) (fun x => g (x i) * ψ x) x - (gradSqOf i (fun x => g (x i) * ψ x) x / 2 + own L i x * (g (x i) * ψ x) ^ 2)
      have := sum_eq_single_of_mem (f := fun j => gradSqOf j (fun x => g (x i) * ψ x) x - f (x i) * gradSqOf j ψ x) i (mem_univ _) (fun j _ e => by
        --> j : Fin N;  x✝ : j ∈ univ;  e : j ≠ i
        --> ⊢ gradSqOf j (fun x => g (x i) * ψ x) x - f (x i) * gradSqOf j ψ x = 0
        simp (disch := fun_prop) only [gradSqOf, pd_mul, pd_particle _ _ _ (d _), e.symm, if_false, Fin.sum_univ_three, fg]; /-> ⊢ (0 * ψ x + g (x i) * pd (unitOf j 0) ψ x) ^ 2 + (0 * ψ x + g (x i) * pd (unitOf j 1) ψ x) ^ 2 + (0 * ψ x + g (x i) * pd (unitOf j 2) ψ x) ^ 2 - g (x i) * g (x i) * (pd (unitOf j 0) ψ x ^ 2 + pd (unitOf j 1) ψ x ^ 2 + pd (unitOf j 2) ψ x ^ 2) = 0 -/ ring)
      --> this : ∑ x_1, (gradSqOf x_1 (fun x => g (x i) * ψ x) x - f (x i) * gradSqOf x_1 ψ x) = gradSqOf i (fun x => g (x i) * ψ x) x - f (x i) * gradSqOf i ψ x
      simp only [sum_sub_distrib, ← mul_sum, r, den, gradSqOf, sq, fg] at this ⊢
      --> this : ∑ x_1, ∑ x_2, pd (unitOf x_1 x_2) (fun x => g (x i) * ψ x) x * pd (unitOf x_1 x_2) (fun x => g (x i) * ψ x) x - g (x i) * g (x i) * ∑ i, ∑ x_1, pd (unitOf i x_1) ψ x * pd (unitOf i x_1) ψ x = ∑ x_1, pd (unitOf i x_1) (fun x => g (x i) * ψ x) x * pd (unitOf i x_1) (fun x => g (x i) * ψ x) x - g (x i) * g (x i) * ∑ x_1, pd (unitOf i x_1) ψ x * pd (unitOf i x_1) ψ x
      --> ⊢ (long)
      linarith
    rw [e]
    --> ⊢ Integrable (fun x => den (pot N L E) (fun x => g (x i) * ψ x) (fun x => g (x i) * ψ x) x - (gradSqOf i (fun x => g (x i) * ψ x) x / 2 + own L i x * (g (x i) * ψ x) ^ 2)) volume ∧ 0 ≤ ∫ (x : Config N), (fun x => den (pot N L E) (fun x => g (x i) * ψ x) (fun x => g (x i) * ψ x) x - (gradSqOf i (fun x => g (x i) * ψ x) x / 2 + own L i x * (g (x i) * ψ x) ^ 2)) x
    refine ⟨(den_int (pot_mild L E).weight (T i) (T i)).sub ?_, removal hL H (T i) fun p e x => ?_⟩
    --> ⊢ Integrable (fun x => gradSqOf i (fun x => g (x i) * ψ x) x / 2 + own L i x * (g (x i) * ψ x) ^ 2) volume
    · have w := ownw L i
      --> w : Weight (own L i)
      exact (fun φ (h : Test φ) => (by fun_prop : Integrable fun x => gradSqOf i φ x / 2 + own L i x * φ x ^ 2)) _ (T i)
    --> p : ℕ;  e : (spinPerm N up p) i = i;  x : Fin N → Space
    --> ⊢ (fun x => g (x i) * ψ x) (x ∘ ⇑(spinPerm N up p)) = Numerics.qm_perm_sign N up p * (fun x => g (x i) * ψ x) x
    · simp only [Function.comp_apply, e, pauli_spinPerm hp]; /-> ⊢ g (x i) * (Numerics.qm_perm_sign N up p * ψ x) = Numerics.qm_perm_sign N up p * (g (x i) * ψ x) -/ ring
  have I1 := integrable_finsetSum univ fun i _ => (K i).1
  --> I1 : Integrable (fun a => ∑ i, r i a) volume
  have I2 := integrable_finsetSum univ fun i _ => (loc_int hf h i).1
  --> I2 : Integrable (fun a => ∑ i, loc f ψ i a) volume
  have I3 := den_int (pot_mild L E).weight (Ftest hf h) h
  --> I3 : Integrable (den (pot N L E) (fun x => (∑ i, f (x i)) * ψ x) ψ) volume
  have e (x : Config N) : wp L (fun i => f (x i)) x * ψ x ^ 2 = den (pot N L E) (fun x => (∑ i, f (x i)) * ψ x) ψ x - ∑ i, r i x - ∑ i, loc f ψ i x := by
    simp only [r, sum_sub_distrib, ← sum_mul, own_sum, loc, ← sum_div, sum_add_distrib]
    --> ⊢ wp L (fun i => f (x i)) x * ψ x ^ 2 = … - ((∑ i, f (x i)) * den (pot N L E) ψ ψ x - (∑ i, f (x i) * gradSqOf i ψ x) / 2 - wp L (fun i => f (x i)) x * ψ x ^ 2) - (∑ i, f (x i) * gradSqOf i ψ x + ∑ x_1, ∑ k, pd (unit k) f (x x_1) * (ψ x * pd (unitOf x_1 k) ψ x)) / 2
    simp only [den, Fpd hf h, add_mul, mul_assoc, sum_add_distrib, ← mul_sum]; ring
  simp only [e]
  --> ⊢ Integrable (fun x => … - ∑ i, r i x - ∑ i, loc f ψ i x) volume ∧ (∑ i, ∫ (x : Config N), loc f ψ i x) + ∫ (x : Config N), den (pot N L E) (fun x => (∑ i, f (x i)) * ψ x) ψ x - ∑ i, r i x - ∑ i, loc f ψ i x ≤ ∫ (x : Config N), den (pot N L E) (fun x => (∑ i, f (x i)) * ψ x) ψ x
  refine ⟨(I3.sub I1).sub I2, ?_⟩
  --> ⊢ (∑ i, ∫ (x : Config N), loc f ψ i x) + ∫ (x : Config N), den (pot N L E) (fun x => (∑ i, f (x i)) * ψ x) ψ x - ∑ i, r i x - ∑ i, loc f ψ i x ≤ ∫ (x : Config N), den (pot N L E) (fun x => (∑ i, f (x i)) * ψ x) ψ x
  rw [integral_sub (by exact I3.sub I1) I2, integral_sub I3 I1, integral_finsetSum _ fun i _ => (K i).1, integral_finsetSum _ fun i _ => (loc_int hf h i).1]
  --> ⊢ … + (((∫ (a : Config N), den (pot N L E) (fun x => (∑ i, f (x i)) * ψ x) ψ a) - ∑ i, ∫ (a : Config N), r i a) - ∑ i, ∫ (a : Config N), loc f ψ i a) ≤ …
  linarith [sum_nonneg (s := univ) fun i _ => (K i).2]

lemma Fbound (hU : Mild U) {f : Space → ℝ} (hf : ContDiff ℝ (⊤ : ℕ∞) f) {B : ℝ}
    (b1 : ∀ y, |f y| ≤ B) (b2 : ∀ y k, |pd (unit k) f y| ≤ B) : ∃ K, ∀ ψ, Test ψ → ∫ x, ψ x ^ 2 = 1 → ∫ x, den U ψ ψ x ≤ 1 →
    ∫ x, den U (fun x => (∑ i, f (x i)) * ψ x) (fun x => (∑ i, f (x i)) * ψ x) x ≤ K := by
  obtain ⟨C, hC⟩ := hU.small (1/4) (by norm_num)
  --> C : ℝ
  --> hC : ∀ (ψ : Config N → ℝ), Test ψ → ∫ (x : Config N), |U x| * ψ x ^ 2 ≤ (1 / 4 * ∑ i, ∫ (x : Config N), gradSqOf i ψ x) + C * ∫ (x : Config N), ψ x ^ 2
  refine ⟨(N*B)^2 * (5+6*C) + 3*N*B^2, fun ψ h n e => ?_⟩
  --> ψ : Config N → ℝ;  h : Test ψ;  n : ∫ (x : Config N), ψ x ^ 2 = 1
  --> e : ∫ (x : Config N), den U ψ ψ x ≤ 1  ⊢ … ≤ (↑N * B) ^ 2 * (5 + 6 * C) + 3 * ↑N * B ^ 2
  have w := hU.weight
  --> w : Weight U
  have c := hC ψ h
  --> c : ∫ (x : Config N), |U x| * ψ x ^ 2 ≤ (1 / 4 * ∑ i, ∫ (x : Config N), gradSqOf i ψ x) + C * ∫ (x : Config N), ψ x ^ 2
  have I1 : Integrable fun x => ∑ i, gradSqOf i ψ x := by fun_prop
  have I2 : Integrable fun x => |U x| * ψ x ^ 2 := by
    simpa using (by fun_prop : Integrable fun x => U x * ψ x ^ 2).abs
  have I3 : Integrable fun x => 3*N*B^2 * ψ x ^ 2 := by fun_prop
  have I4 : Integrable fun x => (N*B)^2 * (∑ i, gradSqOf i ψ x + |U x| * ψ x ^ 2) := (I1.add I2).const_mul _
  rw [n, ← integral_finsetSum _ (fun _ _ => by fun_prop)] at c
  --> c : ∫ (x : Config N), |U x| * ψ x ^ 2 ≤ (1 / 4 * ∫ (a : Config N), ∑ i, gradSqOf i ψ a) + C * 1
  have l : ∫ x, ((∑ i, gradSqOf i ψ x) / 2 - |U x| * ψ x ^ 2) ≤ ∫ x, den U ψ ψ x :=
    integral_mono ((I1.div_const 2).sub I2) (den_int w h h) fun x => by
      --> x : Config N  ⊢ (∑ i, gradSqOf i ψ x) / 2 - |U x| * ψ x ^ 2 ≤ den U ψ ψ x
      simp only [den, gradSqOf, sq]; /-> ⊢ (∑ i, ∑ x_1, pd (unitOf i x_1) ψ x * pd (unitOf i x_1) ψ x) / 2 - |U x| * (ψ x * ψ x) ≤ (∑ i, ∑ k, pd (unitOf i k) ψ x * pd (unitOf i k) ψ x) / 2 + U x * (ψ x * ψ x) -/ nlinarith [neg_abs_le (U x), mul_self_nonneg (ψ x)]
  rw [integral_sub (I1.div_const 2) I2, integral_div] at l
  --> l : (∫ (a : Config N), ∑ i, gradSqOf i ψ a) / 2 - ∫ (a : Config N), |U a| * ψ a ^ 2 ≤ ∫ (x : Config N), den U ψ ψ x
  refine (integral_mono (den_int w (Ftest hf h) (Ftest hf h)) (I4.add I3) fun x => ?_).trans ?_
  --> x : Config N
  --> ⊢ … ≤ ((fun x => (↑N * B) ^ 2 * (∑ i, gradSqOf i ψ x + |U x| * ψ x ^ 2)) + fun x => 3 * ↑N * B ^ 2 * ψ x ^ 2) x
  · have s : |∑ i, f (x i)| ≤ N * B := (abs_sum_le_sum_abs _ _).trans (by simpa using sum_le_sum (s := univ) fun i _ => b1 (x i))
    simp only [den, Fpd hf h, Pi.add_apply, ← sq, gradSqOf]
    --> ⊢ (∑ x_1, ∑ x_2, (pd (unit x_2) f (x x_1) * ψ x + (∑ i, f (x i)) * pd (unitOf x_1 x_2) ψ x) ^ 2) / 2 + U x * ((∑ i, f (x i)) * ψ x) ^ 2 ≤ (↑N * B) ^ 2 * (∑ i, ∑ k, pd (unitOf i k) ψ x ^ 2 + |U x| * ψ x ^ 2) + 3 * ↑N * B ^ 2 * ψ x ^ 2
    generalize ∑ i, f (x i) = F at *
    --> F : ℝ;  s : |F| ≤ ↑N * B
    --> ⊢ (∑ x_1, ∑ x_2, (pd (unit x_2) f (x x_1) * ψ x + F * pd (unitOf x_1 x_2) ψ x) ^ 2) / 2 + U x * (F * ψ x) ^ 2 ≤ …
    have sq' {a b : ℝ} (s : |a| ≤ b) (z : ℝ) : (a*z)^2 ≤ b^2*z^2 := by
      rw [mul_pow, ← sq_abs a]; /-> ⊢ |a| ^ 2 * z ^ 2 ≤ b ^ 2 * z ^ 2 -/ gcongr
    have t (i k) : (pd (unit k) f (x i) * ψ x + F * pd (unitOf i k) ψ x)^2 ≤ 2*B^2*ψ x^2 + 2*(N*B)^2 * pd (unitOf i k) ψ x^2 := by
      linarith [sq' (b2 (x i) k) (ψ x), sq' s (pd (unitOf i k) ψ x), sq_nonneg (pd (unit k) f (x i) * ψ x - F * pd (unitOf i k) ψ x)]
    have t := sum_le_sum (s := univ) fun i _ => sum_le_sum (s := univ) fun k _ => t i k
    --> t : ∑ i, ∑ i_1, (pd (unit i_1) f (x i) * ψ x + F * pd (unitOf i i_1) ψ x) ^ 2 ≤ ∑ i, ∑ i_1, (2 * B ^ 2 * ψ x ^ 2 + 2 * (↑N * B) ^ 2 * pd (unitOf i i_1) ψ x ^ 2)
    simp only [sum_add_distrib, ← mul_sum, sum_const, card_univ, Fintype.card_fin, nsmul_eq_mul] at t
    --> t : … ≤ 2 * B ^ 2 * (↑3 * (↑N * ψ x ^ 2)) + 2 * (↑N * B) ^ 2 * ∑ i, ∑ i_1, pd (unitOf i i_1) ψ x ^ 2
    push_cast at t
    --> t : … ≤ 2 * B ^ 2 * (3 * (↑N * ψ x ^ 2)) + …
    linarith [mul_le_mul (le_abs_self (U x)) (sq' s (ψ x)) (sq_nonneg _) (abs_nonneg _)]
  --> ⊢ ∫ (x : Config N), ((fun x => (↑N * B) ^ 2 * (∑ i, gradSqOf i ψ x + |U x| * ψ x ^ 2)) + fun x => 3 * ↑N * B ^ 2 * ψ x ^ 2) x ≤ …
  · simp only [Pi.add_apply]
    --> ⊢ ∫ (x : Config N), … + 3 * ↑N * B ^ 2 * ψ x ^ 2 ≤ …
    rw [integral_add I4 I3, integral_const_mul, integral_const_mul, integral_add I1 I2, n, mul_one]
    --> ⊢ (↑N * B) ^ 2 * ((∫ (a : Config N), ∑ i, gradSqOf i ψ a) + ∫ (a : Config N), |U a| * ψ a ^ 2) + 3 * ↑N * B ^ 2 ≤ …
    gcongr _ * ?_ + _; /-> ⊢ (∫ (a : Config N), ∑ i, gradSqOf i ψ a) + ∫ (a : Config N), |U a| * ψ a ^ 2 ≤ 5 + 6 * C -/ linarith

lemma compare {L L'} {f : Space → ℝ} (hf : ContDiff ℝ (⊤ : ℕ∞) f) {B C : ℝ}
    (b1 : ∀ y, |f y| ≤ B) (b2 : ∀ y k, |pd (unit k) f y| ≤ B)
    (key : ∀ E ψ, Pos up (pot N L E) → Test ψ → Pauli up ψ → ∫ x, ψ x ^ 2 = 1 →
      ∑ i, ∫ x, (VV L (x i) - VV L' (x i)) * ψ x ^ 2 ≤ C + ∫ x, den (pot N L E) (fun x => (∑ i, f (x i)) * ψ x) ψ x) :
    (molecule N up L').groundEnergy ≤ (molecule N up L).groundEnergy + C + nuclearRepulsion L' - nuclearRepulsion L := by
  have R := regular_molecule N up L
  --> R : Regular (molecule N up L)
  set E := (molecule N up L).groundEnergy
  --> ⊢ (molecule N up L').groundEnergy ≤ E + C + nuclearRepulsion L' - nuclearRepulsion L
  have H : Pos up (pot N L E) := fun ψ h p => by
    --> ψ : (Fin N → Space) → ℝ;  h : Test ψ;  p : Pauli up ψ  ⊢ 0 ≤ ∫ (x : Config N), den (pot N L E) ψ ψ x
    rw [den_form up L E h h, form_self]
    --> ⊢ 0 ≤ (molecule N up L).energy ψ - E * ∫ (x : Config N), ψ x * ψ x
    simpa [sq] using R.le_groundEnergy_iff.1 le_rfl ψ h p
  obtain ⟨K, hK⟩ := Fbound (pot_mild (N := N) L E) hf b1 b2
  --> K : ℝ
  --> hK : ∀ (ψ : Config N → ℝ), Test ψ → ∫ (x : Config N), ψ x ^ 2 = 1 → ∫ (x : Config N), den (pot N L E) ψ ψ x ≤ 1 → ∫ (x : Config N), den (pot N L E) (fun x => (∑ i, f (x i)) * ψ x) (fun x => (∑ i, f (x i)) * ψ x) x ≤ K
  suffices k : ∀ t ∈ Set.Ioo (0:ℝ) 1, (molecule N up L').groundEnergy ≤ E + C + nuclearRepulsion L' - nuclearRepulsion L + t^2 + t*(K+1)/2 by
    --> k : ∀ t ∈ Set.Ioo 0 1, (molecule N up L').groundEnergy ≤ E + C + nuclearRepulsion L' - nuclearRepulsion L + t ^ 2 + t * (K + 1) / 2
    simpa using le_on_closure k continuousOn_const (by fun_prop) (x := 0) (by simp)
  rintro t ⟨t0, t1⟩
  --> t : ℝ;  t0 : 0 < t;  t1 : t < 1
  have := mt (R.le_groundEnergy_iff_states (E := E + t^2)).2 (by change ¬ _ ≤ E; /-> ⊢ ¬E + t ^ 2 ≤ E -/ nlinarith)
  --> this : ¬∀ (ψ : (Fin N → Space) → ℝ), (molecule N up L).IsState ψ → E + t ^ 2 ≤ (molecule N up L).energy ψ
  push Not at this
  --> this : ∃ ψ, (molecule N up L).IsState ψ ∧ (molecule N up L).energy ψ < E + t ^ 2
  obtain ⟨ψ, s, e⟩ := this
  --> ψ : (Fin N → Space) → ℝ;  s : (molecule N up L).IsState ψ;  e : (molecule N up L).energy ψ < E + t ^ 2
  have v := (regular_molecule N up L').le_groundEnergy_iff_states.1 le_rfl ψ s
  --> v : (molecule N up L').groundEnergy ≤ (molecule N up L').energy ψ
  have h : Test ψ := ⟨s.1, s.2.1⟩
  have p : Pauli up ψ := s.2.2.1
  have n := s.2.2.2
  --> n : ∫ (x : Fin N → Space), ψ x ^ 2 = 1
  have D (L) : ∫ x, den (pot N L E) ψ ψ x = (molecule N up L).energy ψ - E := by
    simp only [den_form up L E h h, form_self, ← sq, n, mul_one]
  have k1 := hK ψ h n (by rw [D]; /-> ⊢ (molecule N up L).energy ψ - E ≤ 1 -/ nlinarith)
  --> k1 : ∫ (x : Config N), den (pot N L E) (fun x => (∑ i, f (x i)) * ψ x) (fun x => (∑ i, f (x i)) * ψ x) x ≤ K
  have k2 := key E ψ H h p n
  --> k2 : ∑ i, ∫ (x : Fin N → Space), (VV L (x i) - VV L' (x i)) * ψ x ^ 2 ≤ C + ∫ (x : Config N), den (pot N L E) (fun x => (∑ i, f (x i)) * ψ x) ψ x
  have T := Ftest hf h
  --> T : Test fun x => (∑ i, f (x i)) * ψ x
  have P : Pauli up fun x => (∑ i, f (x i)) * ψ x := fun i j a b x => by
    --> i j : Fin N;  a : i ≠ j;  b : ↑i < up ↔ ↑j < up;  x : Fin N → Space
    --> ⊢ (fun x => (∑ i, f (x i)) * ψ x) (x ∘ ⇑(Equiv.swap i j)) = -(fun x => (∑ i, f (x i)) * ψ x) x
    simp only [p i j a b, Function.comp_apply, Equiv.sum_comp (Equiv.swap i j) fun i => f (x i)]; /-> ⊢ (∑ i, f (x i)) * -ψ x = -((∑ i, f (x i)) * ψ x) -/ ring
  generalize (fun x : Config N => (∑ i, f (x i)) * ψ x) = φ at *
  --> φ : Config N → ℝ;  k1 : ∫ (x : Config N), den (pot N L E) φ φ x ≤ K
  --> k2 : ∑ i, ∫ (x : Fin N → Space), (VV L (x i) - VV L' (x i)) * ψ x ^ 2 ≤ C + ∫ (x : Config N), den (pot N L E) φ ψ x
  --> T : Test φ;  P : Pauli up φ
  have q := H (fun x => ψ x - t * φ x) (by fun_prop) fun i j a b x => by simp only [p i j a b, P i j a b]; /-> i j : Fin N;  a : i ≠ j;  b : ↑i < up ↔ ↑j < up;  x : Fin N → Space  ⊢ -ψ x - t * -φ x = -(ψ x - t * φ x) -/ ring
  --> q : 0 ≤ ∫ (x : Config N), den (pot N L E) (fun x => ψ x - t * φ x) (fun x => ψ x - t * φ x) x
  have ex (x) : den (pot N L E) (fun x => ψ x - t * φ x) (fun x => ψ x - t * φ x) x = den (pot N L E) ψ ψ x + t^2 * den (pot N L E) φ φ x - 2*t * den (pot N L E) φ ψ x := by
    have z (a b : ℝ) : (a-t*b)*(a-t*b) = a*a + t^2*(b*b) - 2*t*(b*a) := by ring
    simp (disch := fun_prop) only [den, pd_sub, pd_const_mul, z, sum_add_distrib, sum_sub_distrib, ← mul_sum]; ring
  have w := (pot_mild (N := N) L E).weight
  --> w : Weight (pot N L E)
  simp only [ex] at q
  --> q : 0 ≤ ∫ (x : Config N), den (pot N L E) ψ ψ x + t ^ 2 * den (pot N L E) φ φ x - 2 * t * den (pot N L E) φ ψ x
  rw [integral_sub (by exact (den_int w h h).add ((den_int w T T).const_mul _)) ((den_int w T h).const_mul _),
    integral_add (den_int w h h) ((den_int w T T).const_mul _), integral_const_mul, integral_const_mul, D] at q
  --> q : 0 ≤ ((molecule N up L).energy ψ - E + t ^ 2 * ∫ (a : Config N), den (pot N L E) φ φ a) - 2 * t * ∫ (a : Config N), den (pot N L E) φ ψ a
  have q2 : ∫ x, den (pot N L E) φ ψ x ≤ t*(K+1)/2 := by
    apply le_of_mul_le_mul_left _ t0
    --> ⊢ t * ∫ (x : Config N), den (pot N L E) φ ψ x ≤ t * (t * (K + 1) / 2)
    linarith [mul_le_mul_of_nonneg_left k1 (sq_nonneg t)]
  have I (i) : Integrable fun x => (VV L (x i) - VV L' (x i)) * ψ x ^ 2 := by unfold VV; /-> ⊢ Integrable (fun x => ((List.map (fun n => n.1 / ‖x i - n.2‖) L).sum - (List.map (fun n => n.1 / ‖x i - n.2‖) L').sum) * ψ x ^ 2) volume -/ fun_prop
  have df : ∫ x, (den (pot N L' E) ψ ψ x - den (pot N L E) ψ ψ x) = ∫ x, (∑ i, (VV L (x i) - VV L' (x i)) * ψ x ^ 2 + (nuclearRepulsion L' - nuclearRepulsion L) * ψ x ^ 2) := by
    congr with x; simp only [den, pot, coulomb, VV, ← sum_mul, sum_sub_distrib]; /-> x : Config N  ⊢ (long) -/ ring
  rw [integral_sub (den_int (pot_mild L' E).weight h h) (den_int w h h), D, D, integral_add (integrable_finsetSum _ fun i _ => I i) (by fun_prop),
    integral_finsetSum _ fun i _ => I i, integral_const_mul, n] at df
  --> df : (molecule N up L').energy ψ - E - ((molecule N up L).energy ψ - E) = (∑ i, ∫ (a : Fin N → Space), (VV L (a i) - VV L' (a i)) * ψ a ^ 2) + … * 1
  linarith
end PP
end
end

-- Module Win
section
noncomputable section
namespace PP
open QM Finset Numerics
variable {N up : ℕ} {ψ : Config N → ℝ} {a z : ℝ}
def rp (k : ℝ) (l j : ℕ) (r : ℝ) := r^2*(r^l*laguerre j (2*l+1) (2*k*r)*Real.exp (-k*r))^2
lemma tailT_ok {k t x : ℝ} (l j) (ha : 0<a) (hk : 0<k) (ht : 0≤t) (hx : 0≤x) :
    Evaluates (Set.Ioi x) (fun r => rp k l j r * Real.exp (a*t^2+ -(2*a*t)*r)) (tailT a k l j t x) := by
  refine ((Evaluates.sum fun i _ => Evaluates.sum fun m _ => (Evaluates.exp_tail (2*l+2+i+m) (by positivity : 0<2*k+2*a*t) hx).const_mul (lagc k l j i*lagc k l j m)).const_mul (Real.exp (a*t^2))).congr measurableSet_Ioi fun r _ => ?_
  --> r : ℝ;  x✝ : r ∈ Set.Ioi x
  --> ⊢ Real.exp (a * t ^ 2) * ∑ i ∈ range (j + 1), ∑ i_1 ∈ range (j + 1), lagc k l j i * lagc k l j i_1 * (r ^ (2 * l + 2 + i + i_1) * Real.exp (-(2 * k + 2 * a * t) * r)) = …
  have e : laguerre j (2*l+1) (2*k*r) = ∑ i ∈ range (j+1), lagc k l j i*r^i :=
    sum_congr rfl fun i _ => by unfold lagc; /-> i : ℕ;  x✝ : i ∈ range (j + 1)  ⊢ (-1) ^ i * ↑((j + (2 * l + 1)).choose (i + (2 * l + 1))) / ↑i.factorial * (2 * k * r) ^ i = (-1) ^ i * ↑((j + (2 * l + 1)).choose (i + (2 * l + 1))) / ↑i.factorial * (2 * k) ^ i * r ^ i -/ ring
  have e2 : -(2*k+2*a*t)*r = -k*r + -k*r + -(2*a*t)*r := by ring
  rw [rp, mul_pow, mul_pow, sq (laguerre ..), e, sum_mul_sum, e2]
  --> ⊢ Real.exp (a * t ^ 2) * ∑ i ∈ range (j + 1), ∑ i_1 ∈ range (j + 1), lagc k l j i * lagc k l j i_1 * (r ^ (2 * l + 2 + i + i_1) * Real.exp (-k * r + -k * r + -(2 * a * t) * r)) = r ^ 2 * (((r ^ l) ^ 2 * ∑ i ∈ range (j + 1), ∑ j_1 ∈ range (j + 1), lagc k l j i * r ^ i * (lagc k l j j_1 * r ^ j_1)) * Real.exp (-k * r) ^ 2) * …
  simp only [mul_sum, sum_mul, Real.exp_add]
  --> ⊢ ∑ x ∈ range (j + 1), ∑ i ∈ range (j + 1), Real.exp (a * t ^ 2) * (lagc k l j x * lagc k l j i * (r ^ (2 * l + 2 + x + i) * (Real.exp (-k * r) * Real.exp (-k * r) * Real.exp (-(2 * a * t) * r)))) = ∑ x ∈ range (j + 1), ∑ i ∈ range (j + 1), r ^ 2 * ((r ^ l) ^ 2 * (lagc k l j x * r ^ x * (lagc k l j i * r ^ i)) * Real.exp (-k * r) ^ 2) * (Real.exp (a * t ^ 2) * Real.exp (-(2 * a * t) * r))
  exact sum_congr rfl fun i _ => sum_congr rfl fun m _ => by ring
lemma tailB_ok {k h : ℝ} (l j n) (ha : 0<a) (hk : 0<k) (hh : 0≤h) (x : ℝ) (hx : 0≤x) :
    ∫ r in Set.Ioi x, rp k l j r * Real.exp (-a*r^2) ≤ tailB a k l j h n x := by
  have le (t r) : rp k l j r * Real.exp (-a*r^2) ≤ rp k l j r * Real.exp (a*t^2+ -(2*a*t)*r) :=
    mul_le_mul_of_nonneg_left (Real.exp_le_exp.2 (by nlinarith [sq_nonneg (r-t)])) (by unfold rp; /-> t r : ℝ  ⊢ 0 ≤ r ^ 2 * (r ^ l * laguerre j (2 * l + 1) (2 * k * r) * Real.exp (-k * r)) ^ 2 -/ positivity)
  have I (x : ℝ) (hx : 0≤x) : IntegrableOn (fun r => rp k l j r * Real.exp (-a*r^2)) (Set.Ioi x) :=
    (tailT_ok l j ha hk hx hx).1.mono' (Continuous.aestronglyMeasurable (by unfold rp laguerre; fun_prop)) (.of_forall fun r => by
      --> hx✝ : 0 ≤ x✝;  r : ℝ
      --> ⊢ ‖rp k l j r * Real.exp (-a * r ^ 2)‖ ≤ rp k l j r * Real.exp (a * x ^ 2 + -(2 * a * x) * r)
      rw [Real.norm_of_nonneg (by unfold rp; positivity)]; /-> ⊢ rp k l j r * Real.exp (-a * r ^ 2) ≤ rp k l j r * Real.exp (a * x ^ 2 + -(2 * a * x) * r) -/ exact le _ _)
  induction n generalizing x with
  | zero =>
    --> ⊢ ∫ (r : ℝ) in Set.Ioi x, rp k l j r * Real.exp (-a * r ^ 2) ≤ tailB a k l j h 0 x
    have T := tailT_ok l j ha hk (by positivity : 0≤x+h/2) hx
    --> T : Evaluates (Set.Ioi x) (fun r => rp k l j r * Real.exp (a * (x + h / 2) ^ 2 + -(2 * a * (x + h / 2)) * r)) (tailT a k l j (x + h / 2) x)
    rw [tailB, if_pos rfl, ← T.2]; /-> ⊢ … ≤ ∫ (x_1 : ℝ) in Set.Ioi x, rp k l j x_1 * Real.exp (a * (x + h / 2) ^ 2 + -(2 * a * (x + h / 2)) * x_1) -/ exact integral_mono (I x hx) T.1 (le _)
  | succ n ih =>
    --> ih : ∀ (x : ℝ), 0 ≤ x → ∫ (r : ℝ) in Set.Ioi x, rp k l j r * Real.exp (-a * r ^ 2) ≤ tailB a k l j h n x
    --> ⊢ ∫ (r : ℝ) in Set.Ioi x, rp k l j r * Real.exp (-a * r ^ 2) ≤ tailB a k l j h (n + 1) x
    have T := tailT_ok l j ha hk (by positivity : 0≤x+h/2) hx
    --> T : Evaluates (Set.Ioi x) (fun r => rp k l j r * Real.exp (a * (x + h / 2) ^ 2 + -(2 * a * (x + h / 2)) * r)) (tailT a k l j (x + h / 2) x)
    have U := tailT_ok l j ha hk (by positivity : 0≤x+h/2) (add_nonneg hx hh)
    --> U : Evaluates (Set.Ioi (x + h)) (fun r => rp k l j r * Real.exp (a * (x + h / 2) ^ 2 + -(2 * a * (x + h / 2)) * r)) (tailT a k l j (x + h / 2) (x + h))
    rw [tailB, if_neg (by omega), Nat.add_sub_cancel]
    --> ⊢ … ≤ tailT a k l j (x + h / 2) x - tailT a k l j (x + h / 2) (x + h) + tailB a k l j h n (x + h)
    have := setIntegral_mono_set (T.1.sub (I x hx)) (.of_forall fun r => sub_nonneg.2 (le _ r)) (Set.Ioi_subset_Ioi (by linarith : x≤x+h)).eventuallyLE
    --> this : ∫ (x_1 : ℝ) in Set.Ioi (x + h), ((fun r => rp k l j r * Real.exp (a * (x + h / 2) ^ 2 + -(2 * a * (x + h / 2)) * r)) - fun r => rp k l j r * Real.exp (-a * r ^ 2)) x_1 ≤ ∫ (x_1 : ℝ) in Set.Ioi x, ((fun r => rp k l j r * Real.exp (a * (x + h / 2) ^ 2 + -(2 * a * (x + h / 2)) * r)) - fun r => rp k l j r * Real.exp (-a * r ^ 2)) x_1
    rw [integral_sub' T.1 (I x hx), integral_sub' U.1 (I _ (add_nonneg hx hh)), T.2, U.2] at this
    --> this : tailT a k l j (x + h / 2) (x + h) - ∫ (a_1 : ℝ) in Set.Ioi (x + h), rp k l j a_1 * Real.exp (-a * a_1 ^ 2) ≤ tailT a k l j (x + h / 2) x - ∫ (a_1 : ℝ) in Set.Ioi x, rp k l j a_1 * Real.exp (-a * a_1 ^ 2)
    linarith [ih _ (add_nonneg hx hh)]
def ga (a : ℝ) (c y : Space) := Real.exp (-a*‖y-c‖^2)
@[fun_prop] lemma ga_smooth (a c) : ContDiff ℝ (⊤ : ℕ∞) (ga a c) :=
  (contDiff_const.mul ((contDiff_id.sub contDiff_const).norm_sq ℝ)).exp
@[fun_prop] lemma ga_diff (a c) : Differentiable ℝ (ga a c) := (ga_smooth a c).differentiable (by simp)
lemma ga_trial (ha : 0<a) (c) : Trial (ga a c) := by unfold ga; fun_prop (disch := positivity)
lemma ga_sq (a c y) : ga (a/2) c y^2 = ga a c y := by unfold ga; rw [sq, ← Real.exp_add]; congr 1; ring
lemma ga_pd (a c k) : pd (unit k) (ga a c) = fun y => (-2*a) * ((y k-c k) * ga a c y) := by
  ext y
  have : DifferentiableAt ℝ (fun y : Space => ‖y-c‖^2) y := (differentiableAt_id.sub_const c).norm_sq ℝ
  unfold ga; rw [pd_exp (this.const_mul _)]; simp (disch := assumption) only [pd_const_mul, pd_norm_sq]; ring
lemma nsq (y c : Space) : ‖y-c‖^2 = (y 0-c 0)^2+(y 1-c 1)^2+(y 2-c 2)^2 := by
  simp [EuclideanSpace.norm_sq_eq, Fin.sum_univ_three]
lemma ga_lap (a c y) : lap (ga a c) y = (4*a^2*‖y-c‖^2-6*a)*ga a c y := by
  simp only [lap, ga_pd]
  simp (disch := fun_prop) only [pd_const_mul, pd_mul, pd_sub, pd_coord, pd_const, if_true]
  simp only [ga_pd, Fin.sum_univ_three, nsq]; ring
lemma occ_ok (ha : 0<a) (hz : 0<z) (c) {n q} (hq : q ∈ hydrogenShells n) :
    ∫ y, (hydrogenState z q (y-c)*ga (a/2) c y)^2 ≤ occ a z q.1 q.2.2 := by
  simp only [mul_pow, ga_sq]; unfold ga
  --> ⊢ ∫ (y : Space), hydrogenState z q (y - c) ^ 2 * Real.exp (-a * ‖y - c‖ ^ 2) ≤ occ a z q.1 q.2.2
  rw [integral_sub_right_eq_self (fun y => hydrogenState z q y^2*Real.exp (-a*‖y‖^2))]
  --> ⊢ ∫ (x : Space), hydrogenState z q x ^ 2 * Real.exp (-a * ‖x‖ ^ 2) ∂volume ≤ occ a z q.1 q.2.2
  have t := trial_hydrogenState hz hq
  --> t : Trial (hydrogenState z q)
  have t2 := ga_trial ha 0
  --> t2 : Trial (ga a 0)
  have I : Integrable fun y => hydrogenState z q y^2*ga a 0 y := by fun_prop
  have e (y) : hydrogenState z q y^2*Real.exp (-a*‖y‖^2) = timesHarmonic (radialHydrogen z q.1 q.2.2) q.1 q.2.1 y * timesHarmonic (fun r => radialHydrogen z q.1 q.2.2 r*Real.exp (-a*r^2)) q.1 q.2.1 y := by
    simp only [Hydrogen.state_eq, timesHarmonic]; /-> ⊢ (radialHydrogen z q.1 q.2.2 ‖y‖ * solidHarmonic q.1 q.2.1 (‖y‖⁻¹ • y)) ^ 2 * Real.exp (-a * ‖y‖ ^ 2) = radialHydrogen z q.1 q.2.2 ‖y‖ * solidHarmonic q.1 q.2.1 (‖y‖⁻¹ • y) * (radialHydrogen z q.1 q.2.2 ‖y‖ * Real.exp (-a * ‖y‖ ^ 2) * solidHarmonic q.1 q.2.1 (‖y‖⁻¹ • y)) -/ ring
  simp only [ga, sub_zero, e] at I ⊢
  --> I : Integrable (fun y => timesHarmonic (radialHydrogen z q.1 q.2.2) q.1 q.2.1 y * timesHarmonic (fun r => radialHydrogen z q.1 q.2.2 r * Real.exp (-a * r ^ 2)) q.1 q.2.1 y) volume
  --> ⊢ ∫ (x : Space), timesHarmonic (radialHydrogen z q.1 q.2.2) q.1 q.2.1 x * timesHarmonic (fun r => radialHydrogen z q.1 q.2.2 r * Real.exp (-a * r ^ 2)) q.1 q.2.1 x ∂volume ≤ occ a z q.1 q.2.2
  rw [integral_timesHarmonic_mul_timesHarmonic (Hydrogen.valid hq) (Hydrogen.valid hq) I, if_pos ⟨rfl, rfl⟩]
  --> ⊢ ∫ (r : ℝ) in Set.Ioi 0, r ^ 2 * (radialHydrogen z q.1 q.2.2 r * (radialHydrogen z q.1 q.2.2 r * Real.exp (-a * r ^ 2))) ≤ occ a z q.1 q.2.2
  refine le_trans ?_ (mul_le_mul_of_nonneg_left (tailB_ok _ _ _ ha (by positivity) (by positivity) 0 le_rfl) (sq_nonneg _))
  --> ⊢ … ≤ (√z / (↑q.2.2 + ↑q.1 + 1) * (2 * (z / (↑q.2.2 + ↑q.1 + 1))) ^ (q.1 + 1) * √(↑q.2.2.factorial / ↑(q.2.2 + 2 * q.1 + 1).factorial)) ^ 2 * ∫ (r : ℝ) in Set.Ioi 0, rp (z / (↑q.2.2 + ↑q.1 + 1)) q.1 q.2.2 r * Real.exp (-a * r ^ 2)
  rw [← integral_const_mul]; apply le_of_eq; congr with r
  --> r : ℝ  ⊢ … = … * (… * Real.exp (-a * r ^ 2))
  simp only [radialHydrogen, radialSturmian, rp]; ring
def wpot (a z : ℝ) (n : ℕ) (c y : Space) := (lev z n-3*a/2+a^2/2*‖y-c‖^2)*ga a c y + z/‖y-c‖*ga a c y
lemma wpot_w (ha : 0<a) (z n c) : Weight (wpot a z n c) := by
  have := (ga_trial ha c).slow; unfold wpot; /-> this : Slow (ga a c)  ⊢ Weight fun y => (lev z n - 3 * a / 2 + a ^ 2 / 2 * ‖y - c‖ ^ 2) * ga a c y + z / ‖y - c‖ * ga a c y -/ fun_prop
lemma win1 (ha : 0<a) (hz : 0<z) (c n) {u : Space → ℝ} (h : Test u) :
    ∫ y, wpot a z n c y*u y^2 ≤ (∫ y, ga a c y*gradSq u y)/2 + ∑ q ∈ hydrogenShells n, (lev z n-lev z (q.2.2+q.1)) *
      ((∫ y, hydrogenState z q (y-c)*ga (a/2) c y*u y) * ∫ y, hydrogenState z q (y-c)*ga (a/2) c y*u y) := by
  have s := ga_smooth (a/2) c
  --> s : ContDiff ℝ (↑⊤) (ga (a / 2) c)
  have T := h.smooth_mul s
  --> T : Test fun x => ga (a / 2) c x * u x
  have H := hydrogen_shells hz c n T
  --> H : (bohrLevel z n * ∫ (x : Space), (ga (a / 2) c x * u x) ^ 2) - ∑ q ∈ hydrogenShells n, (bohrLevel z n - bohrLevel z (q.2.2 + q.1)) * (∫ (x : Space), hydrogenState z q (x - c) * (ga (a / 2) c x * u x)) ^ 2 ≤ form₁ (fun x => -z / ‖x - c‖) (fun x => ga (a / 2) c x * u x) fun x => ga (a / 2) c x * u x
  have g := (ga_trial ha c).slow
  --> g : Slow (ga a c)
  rw [form₁_self (by fun_prop) T.trial] at H
  --> H : … ≤ (∫ (x : Space), gradSq (fun x => ga (a / 2) c x * u x) x) / 2 + ∫ (x : Space), -z / ‖x - c‖ * (ga (a / 2) c x * u x) ^ 2
  have e : ∫ y, gradSq (fun y => ga (a/2) c y*u y) y = (∫ y, ga a c y*gradSq u y) - ∫ y, ga (a/2) c y*lap (ga (a/2) c) y*u y^2 := by
    simp only [gradSq, lap, mul_sum, sum_mul]
    --> ⊢ ∫ (y : Space), ∑ k, pd (unit k) (fun y => ga (a / 2) c y * u y) y ^ 2 = (∫ (y : Space), ∑ i, ga a c y * pd (unit i) u y ^ 2) - ∫ (y : Space), ∑ i, ga (a / 2) c y * pd (unit i) (pd (unit i) (ga (a / 2) c)) y * u y ^ 2
    rw [integral_finsetSum _ fun k _ => ((T.pd _).pow 2).integrable, integral_finsetSum _ (fun _ _ => by fun_prop),
      integral_finsetSum _ fun k _ => (h.pow 2).integrable_mul (s.mul (spd (spd s _) _)).continuous]
    --> ⊢ ∑ i, ∫ (a_1 : Space), pd (unit i) (fun x => ga (a / 2) c x * u x) a_1 ^ 2 = (∑ i, ∫ (a_1 : Space), ga a c a_1 * pd (unit i) u a_1 ^ 2) - ∑ i, ∫ (a_1 : Space), ga (a / 2) c a_1 * pd (unit i) (pd (unit i) (ga (a / 2) c)) a_1 * u a_1 ^ 2
    simp only [integral_pd_mul_sq s h, ga_sq, sum_sub_distrib]
  have e1 (y) : ga (a/2) c y*lap (ga (a/2) c) y = (a^2*‖y-c‖^2-3*a)*ga a c y := by rw [ga_lap, ← ga_sq a]; /-> ⊢ ga (a / 2) c y * ((4 * (a / 2) ^ 2 * ‖y - c‖ ^ 2 - 6 * (a / 2)) * ga (a / 2) c y) = (a ^ 2 * ‖y - c‖ ^ 2 - 3 * a) * ga (a / 2) c y ^ 2 -/ ring
  simp only [e1] at e
  --> e : … = … - ∫ (y : Space), (a ^ 2 * ‖y - c‖ ^ 2 - 3 * a) * ga a c y * u y ^ 2
  simp only [mul_pow, ga_sq] at H
  --> H : (bohrLevel z n * ∫ (x : Space), ga a c x * u x ^ 2) - … ≤ … + ∫ (x : Space), -z / ‖x - c‖ * (ga a c x * u x ^ 2)
  have e2 : ∫ y, wpot a z n c y*u y^2 = lev z n*(∫ y, ga a c y*u y^2) + (∫ y, (a^2*‖y-c‖^2-3*a)*ga a c y*u y^2)/2 - ∫ y, -z/‖y-c‖*(ga a c y*u y^2) := by
    rw [← integral_const_mul, ← integral_div, ← integral_add (by fun_prop) (by fun_prop), ← integral_sub (by fun_prop) (by fun_prop)]
    --> ⊢ … = ∫ (a_1 : Space), lev z n * (ga a c a_1 * u a_1 ^ 2) + (a ^ 2 * ‖a_1 - c‖ ^ 2 - 3 * a) * ga a c a_1 * u a_1 ^ 2 / 2 - -z / ‖a_1 - c‖ * (ga a c a_1 * u a_1 ^ 2)
    congr with y; unfold wpot; /-> y : Space  ⊢ ((lev z n - 3 * a / 2 + a ^ 2 / 2 * ‖y - c‖ ^ 2) * ga a c y + z / ‖y - c‖ * ga a c y) * u y ^ 2 = lev z n * (ga a c y * u y ^ 2) + (a ^ 2 * ‖y - c‖ ^ 2 - 3 * a) * ga a c y * u y ^ 2 / 2 - -z / ‖y - c‖ * (ga a c y * u y ^ 2) -/ ring
  rw [show bohrLevel = lev from rfl] at H
  --> H : (lev z n * ∫ (x : Space), ga a c x * u x ^ 2) - ∑ q ∈ hydrogenShells n, (lev z n - lev z (q.2.2 + q.1)) * … ≤ …
  simp only [← sq, mul_assoc]; /-> ⊢ … ≤ … + ∑ x ∈ hydrogenShells n, (lev z n - lev z (x.2.2 + x.1)) * (∫ (y : Space), hydrogenState z x (y - c) * (ga (a / 2) c y * u y)) ^ 2 -/ linarith

/-- A lower bound on the mean of a one-body form. -/
def LB (ψ : Config N → ℝ) (k v : Space → ℝ) (C : ℝ) := Integrable (fun x => ∑ i, (k (x i)*gradSqOf i ψ x/2 - v (x i)*ψ x^2)) ∧
  -C ≤ ∫ x, ∑ i, (k (x i)*gradSqOf i ψ x/2 - v (x i)*ψ x^2)
lemma LB.mul {k v C} (h : LB ψ k v C) (ha : 0≤a) : LB ψ (fun y => a*k y) (fun y => a*v y) (a*C) := by
  simp only [LB, mul_assoc, mul_div_assoc a, ← mul_sub, ← mul_sum, integral_const_mul]
  --> ⊢ Integrable (fun x => a * ∑ i, (k (x i) * gradSqOf i ψ x / 2 - v (x i) * ψ x ^ 2)) volume ∧ -(a * C) ≤ a * ∫ (a : Config N), ∑ i, (k (a i) * gradSqOf i ψ a / 2 - v (a i) * ψ a ^ 2)
  exact ⟨h.1.const_mul _, by nlinarith [h.2]⟩
lemma LB.sum {k v : ℕ → Space → ℝ} {C : ℕ → ℝ} {n} (h : ∀ j<n, LB ψ (k j) (v j) (C j)) :
    LB ψ (fun y => ∑ j ∈ range n, k j y) (fun y => ∑ j ∈ range n, v j y) (∑ j ∈ range n, C j) := by
  simp only [LB, sum_mul, sum_div, ← sum_sub_distrib, sum_comm (s := (univ : Finset (Fin N))) (t := range n)]
  --> ⊢ Integrable (fun x => ∑ y ∈ range n, ∑ x_1, (k y (x x_1) * gradSqOf x_1 ψ x / 2 - v y (x x_1) * ψ x ^ 2)) volume ∧ -∑ j ∈ range n, C j ≤ ∫ (x : Config N), ∑ y ∈ range n, ∑ x_1, (k y (x x_1) * gradSqOf x_1 ψ x / 2 - v y (x x_1) * ψ x ^ 2)
  have I := fun j hj => (h j (mem_range.1 hj)).1
  --> I : ∀ j ∈ range n, Integrable (fun x => ∑ i, (k j (x i) * gradSqOf i ψ x / 2 - v j (x i) * ψ x ^ 2)) volume
  refine ⟨integrable_finsetSum _ I, ?_⟩
  --> ⊢ -∑ j ∈ range n, C j ≤ ∫ (x : Config N), ∑ y ∈ range n, ∑ x_1, (k y (x x_1) * gradSqOf x_1 ψ x / 2 - v y (x x_1) * ψ x ^ 2)
  rw [integral_finsetSum _ I, ← sum_neg_distrib]; /-> ⊢ ∑ x ∈ range n, -C x ≤ ∑ i ∈ range n, ∫ (a : Config N), ∑ i_1, (k i (a i_1) * gradSqOf i_1 ψ a / 2 - v i (a i_1) * ψ a ^ 2) -/ exact sum_le_sum fun j hj => (h j (mem_range.1 hj)).2
lemma win (ha : 0<a) (hz : 0<z) (c n) (h : Test ψ) (p : Pauli up ψ) (n1 : ∫ x, ψ x^2=1) :
    LB ψ (ga a c) (wpot a z n c) (2*trc a z n) := by
  have g := (ga_trial ha c).slow
  --> g : Slow (ga a c)
  have I1 (i) : Integrable fun x => ga a c (x i)*gradSqOf i ψ x/2 := by fun_prop
  have I2 (i) : Integrable fun x => wpot a z n c (x i)*ψ x^2 := by unfold wpot; /-> ⊢ Integrable (fun x => ((lev z n - 3 * a / 2 + a ^ 2 / 2 * ‖x i - c‖ ^ 2) * ga a c (x i) + z / ‖x i - c‖ * ga a c (x i)) * ψ x ^ 2) volume -/ fun_prop
  refine ⟨integrable_finsetSum _ fun i _ => (I1 i).sub (I2 i), ?_⟩
  --> ⊢ -(2 * trc a z n) ≤ ∫ (x : Config N), ∑ i, (ga a c (x i) * gradSqOf i ψ x / 2 - wpot a z n c (x i) * ψ x ^ 2)
  rw [integral_finsetSum _ fun i _ => by exact (I1 i).sub (I2 i)]
  --> ⊢ -(2 * trc a z n) ≤ ∑ i, ∫ (a_1 : Config N), ga a c (a_1 i) * gradSqOf i ψ a_1 / 2 - wpot a z n c (a_1 i) * ψ a_1 ^ 2
  simp only [integral_sub (I1 _) (I2 _), integral_div, sum_sub_distrib]
  --> ⊢ -(2 * trc a z n) ≤ ∑ x, (∫ (a_1 : Config N), ga a c (a_1 x) * gradSqOf x ψ a_1) / 2 - ∑ x, ∫ (a_1 : Config N), wpot a z n c (a_1 x) * ψ a_1 ^ 2
  let f (q) (y) := hydrogenState z q (y-c)*ga (a/2) c y
  have R (q) (hq : q ∈ hydrogenShells n) : Rapid (f q) := by
    have := trial_hydrogenState hz hq; have := ga_trial (half_pos ha) c; unfold f; /-> this✝ : Trial (hydrogenState z q);  this : Trial (ga (a / 2) c)  ⊢ Rapid fun y => hydrogenState z q (y - c) * ga (a / 2) c y -/ fun_prop
  have L := sum_le_sum (s := univ) fun i _ => ((Slice.one i).lifts_mean h.rapid (wpot_w ha z n c)).le
    (((lifts_gradSq h i g.weight).div_const 2).add (Slice.Lifts.sum (hydrogenShells n) fun q hq =>
      ((Slice.one i).lifts_overlaps h.rapid (R q hq).slow.weight (R q hq).slow.weight).const_mul (lev z n-lev z (q.2.2+q.1))))
    fun x => win1 ha hz c n ((Slice.one i).test h x)
  --> L : ∑ i, ∫ (x : Config N), wpot a z n c ((Slice.one i).get x) * ψ x ^ 2 ≤ ∑ i, ((∫ (x : Config N), ga a c (x i) * gradSqOf i ψ x) / 2 + ∑ a ∈ hydrogenShells n, (lev z n - lev z (a.2.2 + a.1)) * (Slice.one i).rdm ψ (f a) (f a))
  rw [sum_add_distrib, sum_comm] at L
  --> L : … ≤ ∑ x, (∫ (x_1 : Config N), ga a c (x_1 x) * gradSqOf x ψ x_1) / 2 + ∑ y ∈ hydrogenShells n, ∑ x, (lev z n - lev z (y.2.2 + y.1)) * (Slice.one x).rdm ψ (f y) (f y)
  have B : ∑ q ∈ hydrogenShells n, ∑ i, (lev z n-lev z (q.2.2+q.1))*(Slice.one i).rdm ψ (f q) (f q) ≤ 2*trc a z n := by
    have : trc a z n = ∑ q ∈ hydrogenShells n, (lev z n-lev z (q.2.2+q.1))*occ a z q.1 q.2.2 := by
      simp [sum_hydrogenShells, trc]
    rw [this, mul_sum]; refine sum_le_sum fun q hq => ?_
    --> q : ℕ × ℤ × ℕ;  hq : q ∈ hydrogenShells n
    --> ⊢ … ≤ 2 * ((lev z n - lev z (q.2.2 + q.1)) * occ a z q.1 q.2.2)
    rw [← mul_sum, mul_left_comm]; apply mul_le_mul_of_nonneg_left
    --> ⊢ ∑ i, (Slice.one i).rdm ψ (f q) (f q) ≤ 2 * occ a z q.1 q.2.2
    · have b (s) := spinRdm₁_le s p h.rapid (R q hq)
      --> b : ∀ (s : ℕ), spinRdm₁ up ψ s (f q) (f q) ≤ (∫ (y : Space), f q y ^ 2) * ∫ (x : Config N), ψ x ^ 2
      simp only [n1, spinRdm₁] at b
      --> b : ∀ (s : ℕ), ∑ i with spin up i = s, rdm₁ ψ i (f q) (f q) ≤ (∫ (y : Space), f q y ^ 2) * 1
      have o : ∫ y, f q y^2 ≤ _ := occ_ok ha hz c hq
      --> o : ∫ (y : Space), f q y ^ 2 ≤ occ a z q.1 q.2.2
      have e (i) : (Slice.one i).rdm ψ (f q) (f q) = rdm₁ ψ i (f q) (f q) := by simp
      simp only [e]; rw [sum_by_spin up, sum_range_succ, sum_range_one]; /-> ⊢ ∑ i with spin up i = 0, rdm₁ ψ i (f q) (f q) + ∑ i with spin up i = 1, rdm₁ ψ i (f q) (f q) ≤ 2 * occ a z q.1 q.2.2 -/ linarith [b 0, b 1]
    --> ⊢ 0 ≤ lev z n - lev z (q.2.2 + q.1)
    · have : q.2.2+q.1 ≤ n := (mem_filter.1 hq).2.2.le
      rw [sub_nonneg]; unfold lev; /-> ⊢ -(z / (↑(q.2.2 + q.1) + 1)) ^ 2 / 2 ≤ -(z / (↑n + 1)) ^ 2 / 2 -/ gcongr
  change ∑ i, ∫ x, wpot a z n c (x i)*ψ x^2 ≤ _ at L
  --> L : ∑ i, ∫ (x : Config N), wpot a z n c (x i) * ψ x ^ 2 ≤ …
  linarith

lemma pairs (L) {f : Space → ℝ} (f0 : ∀ y, 0<f y) {μ : ℝ} (hμ : 0≤μ) (n) (q : ℕ → ℝ) (p : ℕ → Space) (x : Config N)
    (hx : ∀ i j, i≠j → x i≠x j) :
    ∑ i, (2*(√(f (x i))*∑ a ∈ range n, q a*softCoulomb μ ‖x i-p a‖) - f (x i)*(2*μ/√Real.pi) - f (x i)*VV L (x i)) -
      ∑ a ∈ range n, ∑ b ∈ range n, q a*softCoulomb μ ‖p a-p b‖*q b ≤ wp L (fun i => f (x i)) x := by
  have O := ((posKernel_rank_one (Prod.fst : ℝ × Space → ℝ)).mul ((posKernel_softCoulomb hμ).comp Prod.snd)).onsager
    (fun i => (√(f (x i)), x i)) (range n) q fun a => (1, p a)
  simp only [mul_one, one_mul, Real.mul_self_sqrt (f0 _).le, sub_self, norm_zero, softCoulomb_zero, mul_left_comm (q _) (√_), ← mul_sum, sum_sub_distrib, ← sum_div] at O
  --> O : ∑ x_1, √(f (x x_1)) * ∑ i ∈ range n, q i * softCoulomb μ ‖x x_1 - p i‖ - (∑ i, f (x i) * (2 * μ / √Real.pi)) / 2 - (∑ x ∈ range n, ∑ x_1 ∈ range n, q x * softCoulomb μ ‖p x - p x_1‖ * q x_1) / 2 ≤ ∑ x_1, ∑ x_2 < x_1, √(f (x x_1)) * √(f (x x_2)) * softCoulomb μ ‖x x_1 - x x_2‖
  have B := sum_le_sum (s := univ) fun i _ => sum_le_sum (s := Iio i) fun j hj =>
    show 2*(√(f (x i))*√(f (x j))*softCoulomb μ ‖x i-x j‖) ≤ (f (x i)+f (x j))*(1/‖x i-x j‖) by
      rw [← mul_assoc]
      --> ⊢ 2 * (√(f (x i)) * √(f (x j))) * softCoulomb μ ‖x i - x j‖ ≤ (f (x i) + f (x j)) * (1 / ‖x i - x j‖)
      refine mul_le_mul ?_ (softCoulomb_le _ (norm_pos_iff.2 (sub_ne_zero.2 (hx _ _ (mem_Iio.1 hj).ne')))) (softCoulomb_nonneg hμ _) (add_pos (f0 _) (f0 _)).le
      --> ⊢ 2 * (√(f (x i)) * √(f (x j))) ≤ f (x i) + f (x j)
      linarith [sq_nonneg (√(f (x i))-√(f (x j))), Real.sq_sqrt (f0 (x i)).le, Real.sq_sqrt (f0 (x j)).le]
  --> B : ∑ i, ∑ i_1 < i, 2 * (√(f (x i)) * √(f (x i_1)) * softCoulomb μ ‖x i - x i_1‖) ≤ ∑ i, ∑ i_1 < i, (f (x i) + f (x i_1)) * (1 / ‖x i - x i_1‖)
  simp only [wp, sum_sub_distrib, ← mul_sum] at B ⊢; /-> B : 2 * ∑ i, ∑ i_1 < i, √(f (x i)) * √(f (x i_1)) * softCoulomb μ ‖x i - x i_1‖ ≤ …  ⊢ 2 * ∑ i, √(f (x i)) * … - ∑ x_1, f (x x_1) * (2 * μ / √Real.pi) - ∑ x_1, f (x x_1) * VV L (x x_1) - … ≤ ∑ x_1, ∑ x_2 < x_1, (f (x x_1) + f (x x_2)) * (1 / ‖x x_1 - x x_2‖) - ∑ x_1, f (x x_1) * VV L (x x_1) -/ linarith

lemma master {L L'} (hL : ∀ y, 0 ≤ VV L y) {F k v : Space → ℝ} (c : ℝ) (hs : ContDiff ℝ (⊤ : ℕ∞) F) (ht : Trial F) {μ C m : ℝ} (hμ : 0≤μ) (n) (q : ℕ → ℝ) (p : ℕ → Space)
    (X : ℕ → Space) (lb : ∀ ψ : Config N → ℝ, Test ψ → Pauli up ψ → ∫ x, ψ x^2=1 → LB ψ k v C)
    (pt : ∀ y, 0<c+F y ∧ k y ≤ c+F y ∧ ((∀ i, y ≠ X i) → 0 ≤ v y - lap F y/4 + m + VV L' y - VV L y +
      (2*(√(c+F y)*∑ a ∈ range n, q a*softCoulomb μ ‖y-p a‖) - (c+F y)*(2*μ/√Real.pi) - (c+F y)*VV L y))) :
    (molecule N up L').groundEnergy ≤ (molecule N up L).groundEnergy + (C+N*m+∑ a ∈ range n, ∑ b ∈ range n, q a*softCoulomb μ ‖p a-p b‖*q b) + nuclearRepulsion L' - nuclearRepulsion L := by
  have hf : ContDiff ℝ (⊤ : ℕ∞) fun y => c+F y := by fun_prop
  have e (v) : pd v (fun y => c+F y) = pd v F := by ext; /-> ⊢ pd v (fun y => c + F y) x✝ = pd v F x✝ -/ simp [pd]
  have el : lap (fun y => c+F y) = lap F := by ext; /-> x✝ : Space  ⊢ lap (fun y => c + F y) x✝ = lap F x✝ -/ simp only [lap, e]
  obtain ⟨B, hB⟩ := ht.decay 0
  --> B : ℝ;  hB : ∀ (x : Space), (1 + ‖x‖) ^ 0 * |F x| ≤ B ∧ (1 + ‖x‖) ^ 0 * ‖fderiv ℝ F x‖ ≤ B
  simp only [pow_zero, one_mul] at hB
  --> hB : ∀ (x : Space), |F x| ≤ B ∧ ‖fderiv ℝ F x‖ ≤ B
  refine PP.compare hf (B := |c|+B) (fun y => by linarith [hB y, abs_add_le c (F y), norm_nonneg (fderiv ℝ F y)]) (fun y k => ?_) fun E ψ H h P n1 => ?_
  --> lb : ∀ (ψ : Config N → ℝ), Test ψ → Pauli up ψ → ∫ (x : Config N), ψ x ^ 2 = 1 → LB ψ k✝ v C
  --> pt : ∀ (y : Space), 0 < c + F y ∧ k✝ y ≤ c + F y ∧ …;  y : Space;  k : Fin 3
  --> ⊢ |pd (unit k) (fun y => c + F y) y| ≤ |c| + B
  · have := (fderiv ℝ F y).le_opNorm (unit k)
    --> this : ‖(fderiv ℝ F y) (unit k)‖ ≤ ‖fderiv ℝ F y‖ * ‖unit k‖
    rw [show ‖unit k‖=1 by simp [unit], Real.norm_eq_abs] at this
    --> this : |(fderiv ℝ F y) (unit k)| ≤ ‖fderiv ℝ F y‖ * 1
    rw [e, pd]; /-> ⊢ |(fderiv ℝ F y) (unit k)| ≤ |c| + B -/ linarith [hB y, abs_nonneg c, abs_nonneg (F y)]
  --> E : ℝ;  ψ : (Fin N → Space) → ℝ;  H : Pos up (pot N L E);  h : Test ψ;  P : Pauli up ψ
  --> n1 : ∫ (x : Fin N → Space), ψ x ^ 2 = 1
  --> ⊢ ∑ i, ∫ (x : Fin N → Space), (VV L (x i) - VV L' (x i)) * ψ x ^ 2 ≤ C + ↑N * m + … + ∫ (x : Config N), den (pot N L E) (fun x => (∑ i, (c + F (x i))) * ψ x) ψ x
  obtain ⟨I1, A⟩ := lieb hL H h P hf fun y => (pt y).1
  --> I1 : Integrable (fun x => wp L (fun i => c + F (x i)) x * ψ x ^ 2) volume
  --> A : (∑ i, ∫ (x : Config N), loc (fun y => c + F y) ψ i x) + ∫ (x : Config N), wp L (fun i => c + F (x i)) x * ψ x ^ 2 ≤ ∫ (x : Config N), den (pot N L E) (fun x => (∑ i, (c + F (x i))) * ψ x) ψ x
  obtain ⟨I2, D⟩ := lb ψ h P n1
  --> I2 : Integrable (fun x => ∑ i, (k (x i) * gradSqOf i ψ x / 2 - v (x i) * ψ x ^ 2)) volume
  --> D : -C ≤ ∫ (x : Config N), ∑ i, (k (x i) * gradSqOf i ψ x / 2 - v (x i) * ψ x ^ 2)
  have I3 (i) : Integrable fun x => (c+F (x i))*gradSqOf i ψ x/2 := ((h.gradSqOf i).integrable_mul (hf.continuous.comp (continuous_apply i))).div_const 2
  have cl : Continuous (lap F) := continuous_finsetSum _ fun k _ => (spd (spd hs _) _).continuous
  have I4 (i) : Integrable fun x => lap F (x i)*ψ x^2/4 := ((h.pow 2).integrable_mul (cl.comp (continuous_apply i))).div_const 4
  have I5 (i) : Integrable fun x => (VV L (x i)-VV L' (x i))*ψ x^2 := by unfold VV; fun_prop
  simp only [(loc_int hf h _).2, el, sum_sub_distrib] at A
  --> A : ∑ x, (∫ (x_1 : Config N), (c + F (x_1 x)) * gradSqOf x ψ x_1) / 2 - ∑ x, (∫ (x_1 : Config N), lap F (x_1 x) * ψ x_1 ^ 2) / 4 + … ≤ …
  have J3 := integrable_finsetSum univ fun i _ => I3 i
  --> J3 : Integrable (fun a => ∑ i, (c + F (a i)) * gradSqOf i ψ a / 2) volume
  have J4 := integrable_finsetSum univ fun i _ => I4 i
  --> J4 : Integrable (fun a => ∑ i, lap F (a i) * ψ a ^ 2 / 4) volume
  have J5 := integrable_finsetSum univ fun i _ => I5 i
  --> J5 : Integrable (fun a => ∑ i, (VV L (a i) - VV L' (a i)) * ψ a ^ 2) volume
  have J6 := (h.pow 2).integrable.const_mul (N*m+∑ a ∈ range n, ∑ b ∈ range n, q a*softCoulomb μ ‖p a-p b‖*q b)
  --> J6 : Integrable (fun x => (↑N * m + ∑ a ∈ range n, ∑ b ∈ range n, q a * softCoulomb μ ‖p a - p b‖ * q b) * ψ x ^ 2) volume
  have M := integral_mono_ae ((I2.add J4).add J5) ((J3.add I1).add J6) ((ae_distinct.and (ae_all_iff.2 fun i : Fin N => ae_particle (ae_all_iff.2 fun j => volume.ae_ne (X j)) i)).mono fun x ⟨hx, ne⟩ => by
    --> x : Config N;  x✝ : (∀ (i j : Fin N), i ≠ j → x i ≠ x j) ∧ ∀ (i : Fin N) (i_1 : ℕ), x i ≠ X i_1
    --> hx : ∀ (i j : Fin N), i ≠ j → x i ≠ x j;  ne : ∀ (i : Fin N) (i_1 : ℕ), x i ≠ X i_1
    --> ⊢ (((fun x => ∑ i, (k (x i) * gradSqOf i ψ x / 2 - v (x i) * ψ x ^ 2)) + fun a => ∑ i, lap F (a i) * ψ a ^ 2 / 4) + fun a => ∑ i, (VV L (a i) - VV L' (a i)) * ψ a ^ 2) x ≤ (((fun a => ∑ i, (c + F (a i)) * gradSqOf i ψ a / 2) + fun x => wp L (fun i => c + F (x i)) x * ψ x ^ 2) + fun x => (↑N * m + …) * ψ x ^ 2) x
    have a := pairs L (fun y => (pt y).1) hμ n q p x hx
    --> a : ∑ i, (2 * (√(c + F (x i)) * ∑ a ∈ range n, q a * softCoulomb μ ‖x i - p a‖) - (c + F (x i)) * (2 * μ / √Real.pi) - (c + F (x i)) * VV L (x i)) - ∑ a ∈ range n, ∑ b ∈ range n, q a * softCoulomb μ ‖p a - p b‖ * q b ≤ wp L (fun i => c + F (x i)) x
    have b := sum_nonneg (s := univ) fun i _ => (pt (x i)).2.2 (ne i)
    --> b : 0 ≤ ∑ i, (v (x i) - lap F (x i) / 4 + m + VV L' (x i) - VV L (x i) + (2 * (√(c + F (x i)) * ∑ a ∈ range n, q a * softCoulomb μ ‖x i - p a‖) - (c + F (x i)) * (2 * μ / √Real.pi) - (c + F (x i)) * VV L (x i)))
    have d := sum_le_sum (s := univ) fun i _ => mul_le_mul_of_nonneg_right (pt (x i)).2.1 (show 0≤gradSqOf i ψ x by unfold gradSqOf; /-> ⊢ 0 ≤ ∑ k, pd (unitOf i k) ψ x ^ 2 -/ positivity)
    --> d : ∑ i, k (x i) * gradSqOf i ψ x ≤ ∑ i, (c + F (x i)) * gradSqOf i ψ x
    have a := mul_le_mul_of_nonneg_right (add_le_add a b) (sq_nonneg (ψ x))
    --> a : (… + 0) * ψ x ^ 2 ≤ (wp L (fun i => c + F (x i)) x + ∑ i, (v (x i) - lap F (x i) / 4 + m + VV L' (x i) - VV L (x i) + (2 * (√(c + F (x i)) * ∑ a ∈ range n, q a * softCoulomb μ ‖x i - p a‖) - (c + F (x i)) * (2 * μ / √Real.pi) - (c + F (x i)) * VV L (x i)))) * ψ x ^ 2
    simp only [Pi.add_apply, sum_sub_distrib, ← sum_div, ← sum_mul, sum_add_distrib, sum_const, card_univ, Fintype.card_fin, nsmul_eq_mul] at a ⊢
    --> ⊢ (∑ i, k (x i) * gradSqOf i ψ x) / 2 - (∑ i, v (x i)) * ψ x ^ 2 + (∑ i, lap F (x i)) * ψ x ^ 2 / 4 + (∑ x_1, VV L (x x_1) - ∑ x_1, VV L' (x x_1)) * ψ x ^ 2 ≤ (∑ i, (c + F (x i)) * gradSqOf i ψ x) / 2 + … + …
    linarith)
  --> M : ∫ (x : Config N), (((fun x => ∑ i, (k (x i) * gradSqOf i ψ x / 2 - v (x i) * ψ x ^ 2)) + fun a => ∑ i, lap F (a i) * ψ a ^ 2 / 4) + fun a => ∑ i, (VV L (a i) - VV L' (a i)) * ψ a ^ 2) x ≤ ∫ (x : Config N), (((fun a => ∑ i, (c + F (a i)) * gradSqOf i ψ a / 2) + fun x => wp L (fun i => c + F (x i)) x * ψ x ^ 2) + fun x => (↑N * m + ∑ a ∈ range n, ∑ b ∈ range n, q a * softCoulomb μ ‖p a - p b‖ * q b) * ψ x ^ 2) x
  rw [integral_add' (I2.add J4) J5, integral_add' I2 J4, integral_add' (J3.add I1) J6, integral_add' J3 I1,
    integral_finsetSum _ fun i _ => I3 i, integral_finsetSum _ fun i _ => I4 i, integral_finsetSum _ fun i _ => I5 i] at M
  --> M : ((∫ (a : Config N), ∑ i, (k (a i) * gradSqOf i ψ a / 2 - v (a i) * ψ a ^ 2)) + ∑ i, ∫ (a : Fin N → Space), lap F (a i) * ψ a ^ 2 / 4) + ∑ i, ∫ (a : Fin N → Space), … ≤ ((∑ i, ∫ (a : Config N), (c + F (a i)) * gradSqOf i ψ a / 2) + ∫ (a : Config N), wp L (fun i => c + F (a i)) a * ψ a ^ 2) + ∫ (a : Config N), … * ψ a ^ 2
  simp only [integral_div, integral_const_mul, n1] at M
  --> M : … + ∑ x, (∫ (a : Fin N → Space), lap F (a x) * ψ a ^ 2) / 4 + … ≤ (∑ x, (∫ (a : Config N), (c + F (a x)) * gradSqOf x ψ a) / 2 + …) + … * 1
  linarith
end PP
end
end

-- Module TM
def TM.Facts : Prop :=
  (∀ «s» : ℕ, «s» < (2 : ℕ) → ((((0 : ℝ) < (Numerics.«mU» «s»)) ∧ (((((2 : ℝ) * (Numerics.«mU» «s»)) / (Real.sqrt Real.pi)) < (10 : ℝ)) ∧ (((0.00001 : ℝ) < (Numerics.«cM» «s»)) ∧ (((Numerics.«nS» «s») ≤ (1000 : ℕ)) ∧ ((Numerics.«nF» «s») ≤ (1000 : ℕ)))))) ∧ ((∀ «i» : ℕ, «i» < … (the rest restates the numerics in Lean)
section
noncomputable section
namespace PP
open QM Finset Numerics
structure Dir where
  (a b c : ℝ)
  (ha : |a|≤1) (hb : |b|≤1) (hc : |c|≤1)
def Enc (d : Dir) (T : ℕ → ℝ) (x : ℝ) := |x-(T 3+T 0*d.a+T 1*d.b+T 2*d.c)| ≤ T 4
def rad (T : ℕ → ℝ) := |T 0|+|T 1|+|T 2|+T 4
variable {d : Dir} {T U : ℕ → ℝ} {x y : ℝ}
lemma Enc.rd (h : Enc d T x) : |x-T 3| ≤ rad T := by
  have k (t) {a : ℝ} (h : |a|≤1) := abs_le.1 (show |t*a|≤|t| by rw [abs_mul]; /-> ⊢ |t| * |a| ≤ |t| -/ exact mul_le_of_le_one_right (abs_nonneg _) h)
  --> k : ∀ (t : ℝ) {a : ℝ}, |a| ≤ 1 → -|t| ≤ t * a ∧ t * a ≤ |t|
  have a := k (T 0) d.ha; have b := k (T 1) d.hb; have c := k (T 2) d.hc
  --> a : -|T 0| ≤ T 0 * d.a ∧ T 0 * d.a ≤ |T 0|;  b : -|T 1| ≤ T 1 * d.b ∧ T 1 * d.b ≤ |T 1|
  --> c : -|T 2| ≤ T 2 * d.c ∧ T 2 * d.c ≤ |T 2|
  have h := abs_le.1 h
  --> h : -T 4 ≤ x - (T 3 + T 0 * d.a + T 1 * d.b + T 2 * d.c) ∧ x - (T 3 + T 0 * d.a + T 1 * d.b + T 2 * d.c) ≤ T 4
  unfold rad; rw [abs_le]; /-> ⊢ -(|T 0| + |T 1| + |T 2| + T 4) ≤ x - T 3 ∧ x - T 3 ≤ |T 0| + |T 1| + |T 2| + T 4 -/ constructor <;> linarith [a.1,a.2,b.1,b.2,c.1,c.2,h.1,h.2]
lemma Enc.pos (h : Enc d T x) (p : 0<T 3-rad T) : 0<x := by linarith [(abs_le.1 h.rd).1]
lemma Enc.eq (h : Enc d T x) (e : x=y) : Enc d T y := e ▸ h
lemma Enc.add (h : Enc d T x) (g : Enc d U y) : Enc d (fun c => T c+U c) (x+y) :=
  le_trans (le_of_eq (by congr 1; ring)) ((abs_add_le _ _).trans (add_le_add h g))
lemma Enc.sum {n} {T : ℕ → ℕ → ℝ} {x : ℕ → ℝ} (h : ∀ i<n, Enc d (T i) (x i)) : Enc d (fun c => ∑ i ∈ range n, T i c) (∑ i ∈ range n, x i) := by
  induction n with
  --> h : ∀ i < 0, Enc d (T i) (x i)  ⊢ Enc d (fun c => ∑ i ∈ range 0, T i c) (∑ i ∈ range 0, x i)
  | zero => simp [Enc]
  --> ih : (∀ i < n, Enc d (T i) (x i)) → Enc d (fun c => ∑ i ∈ range n, T i c) (∑ i ∈ range n, x i)
  --> h : ∀ i < n + 1, Enc d (T i) (x i)
  --> ⊢ Enc d (fun c => ∑ i ∈ range (n + 1), T i c) (∑ i ∈ range (n + 1), x i)
  | succ n ih => simp only [sum_range_succ]; /-> ⊢ Enc d (fun c => ∑ i ∈ range n, T i c + T n c) (∑ i ∈ range n, x i + x n) -/ exact (ih fun i _ => h i (by omega)).add (h n (by omega))
lemma Enc.app (h : Enc d T x) {u b e : ℝ} (g : |y-(u+b*x)|≤e) : Enc d (fun c => ap u b e (T c) c) y := by
  have := mul_le_mul_of_nonneg_left h (abs_nonneg b)
  --> this : |b| * |x - (T 3 + T 0 * d.a + T 1 * d.b + T 2 * d.c)| ≤ |b| * T 4
  rw [← abs_mul] at this
  --> this : |b * (x - (T 3 + T 0 * d.a + T 1 * d.b + T 2 * d.c))| ≤ |b| * T 4
  simp [Enc, ap]
  --> ⊢ |y - (u + b * T 3 + b * T 0 * d.a + b * T 1 * d.b + b * T 2 * d.c)| ≤ |b| * T 4 + |e|
  exact le_trans (le_of_eq (by congr 1; ring)) ((abs_add_le _ _).trans (add_le_add this (g.trans (le_abs_self _))))
lemma Enc.lin (h : Enc d T x) (u b) : Enc d (fun c => ap u b 0 (T c) c) (u+b*x) := h.app (by simp)
lemma Enc.sc (h : Enc d T x) (b) : Enc d (fun c => ap 0 b 0 (T c) c) (b*x) := h.app (by simp)
lemma Enc.mul (h : Enc d T x) (g : Enc d U y) : Enc d (fun c => if c=4 then |T 3| * U 4+|U 3| * T 4+rad T*rad U else if c=3 then T 3*U 3 else T 3*U c+U 3*T c) (x*y) := by
  have a := add_le_add (add_le_add (mul_le_mul_of_nonneg_left g (abs_nonneg (T 3))) (mul_le_mul_of_nonneg_left h (abs_nonneg (U 3)))) (mul_le_mul h.rd g.rd (abs_nonneg _) ((abs_nonneg _).trans h.rd))
  --> a : |T 3| * |y - (U 3 + U 0 * d.a + U 1 * d.b + U 2 * d.c)| + |U 3| * |x - (T 3 + T 0 * d.a + T 1 * d.b + T 2 * d.c)| + |x - T 3| * |y - U 3| ≤ |T 3| * U 4 + |U 3| * T 4 + rad T * rad U
  simp only [← abs_mul] at a
  --> a : |T 3 * (y - …)| + |U 3 * (x - …)| + |(x - T 3) * (y - U 3)| ≤ …
  simp [Enc]
  --> ⊢ |x * y - (T 3 * U 3 + (T 3 * U 0 + U 3 * T 0) * d.a + (T 3 * U 1 + U 3 * T 1) * d.b + (T 3 * U 2 + U 3 * T 2) * d.c)| ≤ …
  exact le_trans (le_of_eq (by congr 1; ring)) ((abs_add_three _ _ _).trans a)
def Tan (y v e w lo m x : ℝ) := v+e*(x-m) ≤ y ∧ y ≤ w+e*(x-lo)
def Geo (d : Dir) (T : ℕ → ℝ) (x : ℝ) := Enc d T x ∧ 0≤T 5 ∧ T 5≤x ∧ x+T 5≤2*T 6
lemma Enc.cvx (h : Enc d T x) {v e w lo m} (t : Tan y v e w lo m x) : Enc d (fun c => cv v e w lo m (T c) c) y :=
  h.app (u := v-e*m+(w-v-e*(lo-m))/2) (b := e) (e := (w-v-e*(lo-m))/2) (by rw [abs_le]; /-> ⊢ -((w - v - e * (lo - m)) / 2) ≤ y - (v - e * m + (w - v - e * (lo - m)) / 2 + e * x) ∧ y - (v - e * m + (w - v - e * (lo - m)) / 2 + e * x) ≤ (w - v - e * (lo - m)) / 2 -/ constructor <;> linarith [t.1,t.2])
lemma tan_exp {a lo m : ℝ} (ha : 0≤a) (h : lo≤x) (g : x+lo≤2*m) :
    Tan (Real.exp (-a*x)) (Real.exp (-a*m)) (-a*Real.exp (-a*m)) (Real.exp (-a*lo)) lo m x := by
  constructor
  --> ⊢ Real.exp (-a * m) + -a * Real.exp (-a * m) * (x - m) ≤ Real.exp (-a * x)
  · have := mul_le_mul_of_nonneg_left (Real.add_one_le_exp (-a*x- -a*m)) (Real.exp_pos (-a*m)).le
    --> this : Real.exp (-a * m) * (-a * x - -a * m + 1) ≤ Real.exp (-a * m) * Real.exp (-a * x - -a * m)
    rw [← Real.exp_add, add_sub_cancel] at this; /-> this : Real.exp (-a * m) * (-a * x - -a * m + 1) ≤ Real.exp (-a * x) -/ linarith
  --> ⊢ Real.exp (-a * x) ≤ Real.exp (-a * lo) + -a * Real.exp (-a * m) * (x - lo)
  · have p : 0≤a*(x-lo)/2 := by nlinarith
    have := mul_le_mul (Real.exp_le_exp.2 (show -a*m ≤ -a*(x+lo)/2 by nlinarith)) (Real.self_le_sinh_iff.2 p) p (Real.exp_pos _).le
    --> this : Real.exp (-a * m) * (a * (x - lo) / 2) ≤ Real.exp (-a * (x + lo) / 2) * Real.sinh (a * (x - lo) / 2)
    have e : Real.exp (-a*(x+lo)/2)*Real.sinh (a*(x-lo)/2) = (Real.exp (-a*lo)-Real.exp (-a*x))/2 := by
      rw [Real.sinh_eq, ← mul_div_assoc, mul_sub, ← Real.exp_add, ← Real.exp_add]; /-> ⊢ (Real.exp (-a * (x + lo) / 2 + a * (x - lo) / 2) - Real.exp (-a * (x + lo) / 2 + -(a * (x - lo) / 2))) / 2 = … -/ congr 3 <;> ring
    linarith
lemma Geo.ex (h : Geo d T x) {a : ℝ} (ha : 0≤a) : Enc d (fun c => cv (Real.exp (-a*T 6)) (-a*Real.exp (-a*T 6)) (Real.exp (-a*T 5)) (T 5) (T 6) (T c) c) (Real.exp (-a*x)) :=
  h.1.cvx (tan_exp ha h.2.2.1 h.2.2.2)
lemma b0_eq (x) : b0 x = boys 0 x := by
  unfold b0; split_ifs with h
  --> h : 1 < x  ⊢ erf √x / √x * √Real.pi / 2 = boys 0 x
  · have p : 0<x := by linarith
    have := (softCoulomb_eq_erf 1 (Real.sqrt_pos.2 p).ne').symm.trans (softCoulomb_eq_boys 1 _)
    --> this : erf (1 * √x) / √x = 2 * 1 / √Real.pi * boys 0 (1 ^ 2 * √x ^ 2)
    simp only [one_mul, one_pow, Real.sq_sqrt p.le] at this
    --> this : erf √x / √x = 2 * 1 / √Real.pi * boys 0 x
    rw [this]; /-> ⊢ 2 * 1 / √Real.pi * boys 0 x * √Real.pi / 2 = boys 0 x -/ field_simp
  --> h : ¬1 < x  ⊢ boys 0 x = boys 0 x
  · rfl
lemma b1_eq (x) : b1 x (boys 0 x) = boys 1 x := …  -- left out, as it's much like another proof
lemma tan_boys {a lo m : ℝ} (ha : 0≤a) (h : lo≤x) (g : x+lo≤2*m) :
    Tan (boys 0 (a*x)) (b0 (a*m)) (-a*b1 (a*m) (b0 (a*m))) (b0 (a*lo)) lo m x := by
  simp only [b0_eq, b1_eq]
  --> ⊢ Tan (boys 0 (a * x)) (boys 0 (a * m)) (-a * boys 1 (a * m)) (boys 0 (a * lo)) lo m x
  have e (p r : ℝ) : boys 0 p + -a*boys 1 (a*m)*r = ∫ t in (0:ℝ)..1, (t^(2*0)*Real.exp (-p*t^2) + -a*(t^(2*1)*Real.exp (-(a*m)*t^2))*r) := by
    rw [intervalIntegral.integral_add (Continuous.intervalIntegrable (by fun_prop) _ _) (Continuous.intervalIntegrable (by fun_prop) _ _), intervalIntegral.integral_mul_const r, intervalIntegral.integral_const_mul (-a)]; rfl
  have k (p t : ℝ) : -(a*p)*t^2 = -(a*t^2)*p := by ring
  constructor <;> rw [e, boys] <;>
  · refine intervalIntegral.integral_mono zero_le_one (Continuous.intervalIntegrable (by fun_prop) _ _) (Continuous.intervalIntegrable (by fun_prop) _ _) fun t => ?_
    have := tan_exp (a := a*t^2) (by positivity) h g
    simp only [k, mul_zero, mul_one, pow_zero]; linarith [this.1, this.2]
lemma tan_inv {lo m : ℝ} (p : 0<lo) (h : lo≤x) (g : x+lo≤2*m) : Tan (1/√x) (1/√m) (-(1/√m)^3/2) (1/√lo) lo m x := by
  have k (x : ℝ) (h : 0<x) : ∃ a, 0<a ∧ x=a^2 := ⟨√x, by positivity, (Real.sq_sqrt h.le).symm⟩
  obtain ⟨a,ha,rfl⟩ := k x (by linarith)
  --> a : ℝ;  ha : 0 < a;  h : lo ≤ a ^ 2;  g : a ^ 2 + lo ≤ 2 * m
  --> ⊢ Tan (1 / √(a ^ 2)) (1 / √m) (-(1 / √m) ^ 3 / 2) (1 / √lo) lo m (a ^ 2)
  obtain ⟨b,hb,rfl⟩ := k m (by linarith)
  --> b : ℝ;  hb : 0 < b;  g : a ^ 2 + lo ≤ 2 * b ^ 2
  --> ⊢ Tan (1 / √(a ^ 2)) (1 / √(b ^ 2)) (-(1 / √(b ^ 2)) ^ 3 / 2) (1 / √lo) lo (b ^ 2) (a ^ 2)
  obtain ⟨c,hc,rfl⟩ := k lo p
  --> c : ℝ;  hc : 0 < c;  p : 0 < c ^ 2;  h : c ^ 2 ≤ a ^ 2;  g : a ^ 2 + c ^ 2 ≤ 2 * b ^ 2
  --> ⊢ Tan (1 / √(a ^ 2)) (1 / √(b ^ 2)) (-(1 / √(b ^ 2)) ^ 3 / 2) (1 / √(c ^ 2)) (c ^ 2) (b ^ 2) (a ^ 2)
  rw [Real.sqrt_sq ha.le, Real.sqrt_sq hb.le, Real.sqrt_sq hc.le]
  --> ⊢ Tan (1 / a) (1 / b) (-(1 / b) ^ 3 / 2) (1 / c) (c ^ 2) (b ^ 2) (a ^ 2)
  constructor <;> rw [← sub_nonneg]
  --> ⊢ 0 ≤ 1 / a - (1 / b + -(1 / b) ^ 3 / 2 * (a ^ 2 - b ^ 2))
  · exact le_of_le_of_eq (by positivity : 0≤(a-b)^2*(a+2*b)/(2*a*b^3)) (by field_simp; /-> ⊢ (a - b) ^ 2 * (a + b * 2) = b ^ 3 * 2 - a * (b ^ 2 * 2 + -(a ^ 2 - b ^ 2)) -/ ring)
  --> ⊢ 0 ≤ 1 / c + -(1 / b) ^ 3 / 2 * (a ^ 2 - c ^ 2) - 1 / a
  · have u : 0≤a-c := by nlinarith
    have v : a*c≤b^2 := by linarith [sq_nonneg (a-c)]
    have w : a+c≤2*b := le_of_sq_le_sq (by linarith) (by positivity)
    have z : 0≤2*b^3-a*c*(a+c) := by linarith [mul_le_mul v w (by positivity) (by positivity)]
    exact le_of_le_of_eq (by positivity : 0≤(a-c)*(2*b^3-a*c*(a+c))/(2*a*c*b^3)) (by field_simp; /-> ⊢ (a - c) * (2 * b ^ 3 - a * c * (a + c)) = a * (2 * b ^ 3 + -(c * (a ^ 2 - c ^ 2))) - c * 2 * b ^ 3 -/ ring)
lemma Enc.rt (h : Enc d T x) (p : 0<T 3-rad T) : Enc d (fun c => ap (√(T 3)/2-(√(T 3)-√(T 3-rad T))^2/(4*√(T 3))) (1/(2*√(T 3))) ((√(T 3)-√(T 3-rad T))^2/(4*√(T 3))) (T c) c) (√x) := by
  apply h.app
  --> ⊢ |√x - (√(T 3) / 2 - … + 1 / (2 * √(T 3)) * x)| ≤ (√(T 3) - √(T 3 - rad T)) ^ 2 / (4 * √(T 3))
  obtain ⟨r1,r2⟩ := abs_le.1 h.rd
  --> r1 : -rad T ≤ x - T 3;  r2 : x - T 3 ≤ rad T
  have m : 0<T 3 := by linarith
  have ea := Real.sq_sqrt (h.pos p).le; have eb := Real.sq_sqrt m.le; have ec := Real.sq_sqrt p.le
  --> ea : √x ^ 2 = x;  eb : √(T 3) ^ 2 = T 3;  ec : √(T 3 - rad T) ^ 2 = T 3 - rad T
  have u : √(T 3-rad T) ≤ √x := Real.sqrt_le_sqrt (by linarith)
  have hb := Real.sqrt_pos.2 m
  --> hb : 0 < √(T 3)
  generalize √x = a at *; generalize √(T 3) = b at *; generalize √(T 3-rad T) = c at *
  --> a : ℝ;  ea : a ^ 2 = x;  b : ℝ;  eb : b ^ 2 = T 3;  hb : 0 < b;  c : ℝ;  ec : c ^ 2 = T 3 - rad T
  --> u : c ≤ a  ⊢ |a - (b / 2 - (b - c) ^ 2 / (4 * b) + 1 / (2 * b) * x)| ≤ (b - c) ^ 2 / (4 * b)
  have w : a+c≤2*b := le_of_sq_le_sq (by linarith [sq_nonneg (a-c)]) (by positivity)
  rw [← ea, abs_le]
  --> ⊢ -((b - c) ^ 2 / (4 * b)) ≤ a - (b / 2 - (b - c) ^ 2 / (4 * b) + 1 / (2 * b) * a ^ 2) ∧ a - (b / 2 - (b - c) ^ 2 / (4 * b) + 1 / (2 * b) * a ^ 2) ≤ (b - c) ^ 2 / (4 * b)
  constructor <;> field_simp <;> nlinarith [sq_nonneg (a-b), mul_nonneg (sub_nonneg.2 u) (sub_nonneg.2 w)]
def pt (X : ℕ → ℝ) : Space := !₂[X 0,X 1,X 2]
lemma geo_ok {z u v w : ℝ} {p : Space} (X : ℕ → ℝ) (hu : 0≤u) (hv : 0≤v) (hw : 0≤w) (e0 : p 0=x+u*d.a) (e1 : p 1=y+v*d.b) (e2 : p 2=z+w*d.c) :
    Geo d (geo (x-X 0) (y-X 1) (z-X 2) u v w) (‖p-pt X‖^2) := by
  have k (x) {u a : ℝ} (hu : 0≤u) (ha : |a|≤1) : 0≤(u*a)^2 ∧ (u*a)^2≤u^2 ∧ max (|x|-u) 0^2≤(x+u*a)^2 ∧ (x+u*a)^2≤(|x|+u)^2 := by
    have : |u*a|≤u := by rw [abs_mul, abs_of_nonneg hu]; /-> ⊢ u * |a| ≤ u -/ nlinarith
    generalize u*a = t at *
    --> t : ℝ;  this : |t| ≤ u
    --> ⊢ 0 ≤ t ^ 2 ∧ t ^ 2 ≤ u ^ 2 ∧ max (|x| - u) 0 ^ 2 ≤ (x + t) ^ 2 ∧ (x + t) ^ 2 ≤ (|x| + u) ^ 2
    rw [← sq_abs t, ← sq_abs (x+t)]
    --> ⊢ 0 ≤ |t| ^ 2 ∧ |t| ^ 2 ≤ u ^ 2 ∧ max (|x| - u) 0 ^ 2 ≤ |x + t| ^ 2 ∧ |x + t| ^ 2 ≤ (|x| + u) ^ 2
    refine ⟨by positivity, ?_, ?_, ?_⟩ <;> apply pow_le_pow_left₀ (by positivity) <;> grind
  obtain ⟨_,_,_,_⟩ := k (x-X 0) hu d.ha
  --> left✝² : 0 ≤ (u * d.a) ^ 2;  left✝¹ : (u * d.a) ^ 2 ≤ u ^ 2
  --> left✝ : max (|x - X 0| - u) 0 ^ 2 ≤ (x - X 0 + u * d.a) ^ 2
  --> right✝ : (x - X 0 + u * d.a) ^ 2 ≤ (|x - X 0| + u) ^ 2
  obtain ⟨_,_,_,_⟩ := k (y-X 1) hv d.hb
  --> left✝² : 0 ≤ (v * d.b) ^ 2;  left✝¹ : (v * d.b) ^ 2 ≤ v ^ 2
  --> left✝ : max (|y - X 1| - v) 0 ^ 2 ≤ (y - X 1 + v * d.b) ^ 2
  --> right✝ : (y - X 1 + v * d.b) ^ 2 ≤ (|y - X 1| + v) ^ 2
  obtain ⟨_,_,_,_⟩ := k (z-X 2) hw d.hc
  --> left✝² : 0 ≤ (w * d.c) ^ 2;  left✝¹ : (w * d.c) ^ 2 ≤ w ^ 2
  --> left✝ : max (|z - X 2| - w) 0 ^ 2 ≤ (z - X 2 + w * d.c) ^ 2
  --> right✝ : (z - X 2 + w * d.c) ^ 2 ≤ (|z - X 2| + w) ^ 2
  rw [nsq, e0, e1, e2]
  --> ⊢ Geo d … ((x + u * d.a - (pt X).ofLp 0) ^ 2 + (y + v * d.b - (pt X).ofLp 1) ^ 2 + (z + w * d.c - (pt X).ofLp 2) ^ 2)
  refine ⟨abs_le.2 ⟨?_, ?_⟩, ?_, ?_, ?_⟩ <;> simp [geo, pt] <;> first | positivity | linarith
end PP
end
end

-- Module Chk
section
noncomputable section
namespace PP
open QM Finset Numerics
def FF (s : ℕ) (p : Space) := ∑ i ∈ range (nF s), fW s i*ga (fA s i) (pt (fX s i)) p
def ee (s i j : ℕ) (p : Space) := wW s (sO s i+j)*ga (wA s (sO s i+j)) (pt (sX s i)) p
def KK (s : ℕ) (p : Space) := ∑ i ∈ range (nS s), ∑ j ∈ range (sC s i), ee s i j p
def CC (s i : ℕ) (p : Space) := sW s i+ -sZ s i*(0.0000001+FF s p) + ∑ j ∈ range (sC s i), wZ s (sO s i+j)*ee s i j p
def QQ (s : ℕ) (p : Space) := 2*∑ i ∈ range (nQ s), qW s i*softCoulomb (mU s) ‖p-pt (qX s i)‖
def LL (s : ℕ) (p : Space) := ∑ i ∈ range (nF s), (3*fA s i/2+ -fA s i^2*‖p-pt (fX s i)‖^2)*(fW s i*ga (fA s i) (pt (fX s i)) p)
def SS (s i : ℕ) (p : Space) := ∑ j ∈ range (sC s i), (wL s (sO s i+j)+wA s (sO s i+j)^2/2*‖p-pt (sX s i)‖^2)*ee s i j p
def MM (s : ℕ) (p : Space) (r : ℕ → ℝ) := cM s+ -(2*mU s/√Real.pi)*(0.0000001+FF s p)+√(0.0000001+FF s p)*QQ s p+LL s p+∑ i ∈ range (nS s), (CC s i p*r i+SS s i p)
def OK (s : ℕ) (p : Space) := 0<0.0000001+FF s p ∧ KK s p≤0.0000001+FF s p ∧ ((∀ i, p≠pt (sX s i)) → 0≤MM s p fun i => 1/‖p-pt (sX s i)‖)
variable {s : ℕ}
set_option maxHeartbeats 2000000 in
lemma leaf_ok (H : TM.Facts) (hs : s<2) {x y z u v w : ℝ} {p : Space} (h : leaf s x y z u v w≠0) (h0 : |p 0-x|≤u) (h1 : |p 1-y|≤v) (h2 : |p 2-z|≤w) : OK s p := by
  have k {p x u : ℝ} (h : |p-x|≤u) : 0≤u ∧ ∃ a, |a|≤1 ∧ p=x+u*a := by
    have hu := (abs_nonneg _).trans h
    --> hu : 0 ≤ u
    refine ⟨hu, (p-x)/u, by rw [abs_div, abs_of_nonneg hu]; exact div_le_one_of_le₀ h hu, ?_⟩
    --> ⊢ p = x + u * ((p - x) / u)
    rcases hu.eq_or_lt with rfl | q
    --> h✝ : leaf s x✝ y z u v w ≠ 0;  h0 : |p✝.ofLp 0 - x✝| ≤ u;  h : |p - x| ≤ 0;  hu : 0 ≤ 0
    --> ⊢ p = x + 0 * ((p - x) / 0)
    · simpa [sub_eq_zero] using h
    --> q : 0 < u
    · field_simp; /-> ⊢ p = x + (p - x) -/ ring
  obtain ⟨hu,a,ha,e0⟩ := k h0; obtain ⟨hv,b,hb,e1⟩ := k h1; obtain ⟨hw,c,hc,e2⟩ := k h2
  --> hu : 0 ≤ u;  a : ℝ;  ha : |a| ≤ 1;  e0 : p.ofLp 0 = x + u * a;  hv : 0 ≤ v;  b : ℝ;  hb : |b| ≤ 1
  --> e1 : p.ofLp 1 = y + v * b;  hw : 0 ≤ w;  c : ℝ;  hc : |c| ≤ 1;  e2 : p.ofLp 2 = z + w * c
  let d : Dir := ⟨a,b,c,ha,hb,hc⟩
  have g (X) := geo_ok (d := d) X hu hv hw e0 e1 e2
  --> g : ∀ (X : ℕ → ℝ), Geo d (geo (x - X 0) (y - X 1) (z - X 2) u v w) (‖p - pt X‖ ^ 2)
  obtain ⟨-,HF,-,HS,HW⟩ := H.1 s hs
  --> HF : ∀ i < nF s, 1e-3 < fA s i ∧ fA s i < 10000 ∧ |fW s i| ≤ 100 ∧ |fX s i 0| ≤ 1000 ∧ |fX s i 1| ≤ 1000 ∧ |fX s i 2| ≤ 1000
  --> HS : ∀ i < nS s, (i < 58 ∨ sZ s i = 0 ∧ sW s i = 0) ∧ sC s i ≤ 1000 ∧ sZ s i ≤ 10 ∧ -1 ≤ sW s i ∧ |sX s i 0| ≤ 1000 ∧ |sX s i 1| ≤ 1000 ∧ |sX s i 2| ≤ 1000
  --> HW : ∀ i < nS s, ∀ j < sC s i, wS s (sO s i + j) = i ∧ 1e-3 < wA s (sO s i + j) ∧ 0 < wZ s (sO s i + j) ∧ 0 ≤ wW s (sO s i + j) ∧ wW s (sO s i + j) ≤ 100 ∧ -100000 ≤ wL s (sO s i + j)
  unfold leaf at h
  extract_lets -merge kk GS GF GQ PF EF PW EW F LF LW K PQ DQ Q G C PS R M at h
  --> kk : ℝ;  GS GF GQ PF EF PW EW : ℕ → ℕ → ℝ;  F : ℕ → ℝ;  LF LW : ℕ → ℕ → ℝ;  K : ℕ → ℝ
  --> PQ DQ : ℕ → ℕ → ℝ;  Q G : ℕ → ℝ;  C PS R : ℕ → ℕ → ℝ;  M : ℕ → ℝ
  --> h : (if 0 < F 3 - (|F 0| + |F 1| + |F 2| + F 4) ∧ 0 < K 3 - (|K 0| + |K 1| + |K 2| + K 4) ∧ 0 < M 3 - (|M 0| + |M 1| + |M 2| + M 4) ∧ ∀ i < nS s, GS i 6 < Real.pi * GS i 5 ∨ 58 ≤ i ∨ 0 < C i 3 - (|C i 0| + |C i 1| + |C i 2| + C i 4) then 1 else 0) ≠ 0
  obtain ⟨c1,c2,c3,c4⟩ := (ite_ne_right_iff.1 h).1
  --> c1 : 0 < F 3 - (|F 0| + |F 1| + |F 2| + F 4);  c2 : 0 < K 3 - (|K 0| + |K 1| + |K 2| + K 4)
  --> c3 : 0 < M 3 - (|M 0| + |M 1| + |M 2| + M 4)
  --> c4 : ∀ i < nS s, GS i 6 < Real.pi * GS i 5 ∨ 58 ≤ i ∨ 0 < C i 3 - (|C i 0| + |C i 1| + |C i 2| + C i 4)
  clear h
  have eF (i) (hi : i<nF s) : Enc d (EF i) (fW s i*ga (fA s i) (pt (fX s i)) p) :=
    ((g (fX s i)).ex (a := fA s i) (by linarith [(HF i hi).1])).sc (fW s i)
  have eW (i) (hi : i<nS s) (j) (hj : j<sC s i) : Enc d (EW (sO s i+j)) (ee s i j p) :=
    (((g (sX s (wS s (sO s i+j)))).ex (a := wA s (sO s i+j)) (by linarith [(HW i hi j hj).2.1])).sc (wW s (sO s i+j))).eq (by rw [(HW i hi j hj).1]; /-> i : ℕ;  hi : i < nS s;  j : ℕ;  hj : j < sC s i  ⊢ wW s (sO s i + j) * Real.exp (-wA s (sO s i + j) * ‖p - pt (sX s i)‖ ^ 2) = ee s i j p -/ rfl)
  have f : Enc d F (0.0000001+FF s p) := ((Enc.sum eF).lin 0.0000001 1).eq (by rw [one_mul]; /-> ⊢ 1e-7 + ∑ i ∈ range (nF s), fW s i * ga (fA s i) (pt (fX s i)) p = 1e-7 + FF s p -/ rfl)
  have eK : Enc d K (0.0000001+FF s p+ -1*KK s p) := f.add ((Enc.sum fun i hi => Enc.sum (eW i hi)).sc (-1))
  have eQ : Enc d Q (QQ s p) := (Enc.sum (n := nQ s) fun i _ => ((g (qX s i)).1.cvx (tan_boys (sq_nonneg (mU s)) (g (qX s i)).2.2.1 (g (qX s i)).2.2.2)).sc (2*qW s i*kk)).eq (by
    --> ⊢ ∑ i ∈ range (nQ s), 2 * qW s i * kk * boys 0 (mU s ^ 2 * ‖p - pt (qX s i)‖ ^ 2) = QQ s p
    rw [QQ, mul_sum]; /-> ⊢ … = ∑ i ∈ range (nQ s), 2 * (qW s i * softCoulomb (mU s) ‖p - pt (qX s i)‖) -/ exact sum_congr rfl fun i _ => by rw [softCoulomb_eq_boys]; simp only [kk]; /-> i : ℕ;  x✝ : i ∈ range (nQ s)  ⊢ 2 * qW s i * (2 * mU s / √Real.pi) * … = 2 * (qW s i * (2 * mU s / √Real.pi * boys 0 (mU s ^ 2 * ‖p - pt (qX s i)‖ ^ 2))) -/ ring)
  have eG : Enc d G _ := f.rt c1
  --> eG : Enc d G √(1e-7 + FF s p)
  have eC (i) (hi : i<nS s) : Enc d (C i) (CC s i p) := (f.lin (sW s i) (-sZ s i)).add (Enc.sum fun j hj => (eW i hi j hj).sc (wZ s (sO s i+j)))
  let r (i) := if GS i 6<Real.pi*GS i 5 then 1/‖p-pt (sX s i)‖ else 1/√(2*GS i 6)
  have gS (i) : Geo d (GS i) _ := g (sX s i)
  --> gS : ∀ (i : ℕ), Geo d (GS i) (‖p - pt (sX s i)‖ ^ 2)
  have eR (i) : Enc d (R i) (r i) := by
    by_cases t : GS i 6<Real.pi*GS i 5 <;> simp only [R, r, t, if_true, if_false]
    --> t : GS i 6 < Real.pi * GS i 5
    --> ⊢ Enc d (fun c => cv (PS i 1) (-PS i 1 ^ 3 / 2) (PS i 0) (GS i 5) (GS i 6) (GS i c) c) (1 / ‖p - pt (sX s i)‖)
    · obtain ⟨a,b,c,e⟩ := gS i
      --> ha : |a✝| ≤ 1;  e0 : p.ofLp 0 = x + u * a✝;  hb : |b✝| ≤ 1;  e1 : p.ofLp 1 = y + v * b✝
      --> hc : |c✝| ≤ 1;  e2 : p.ofLp 2 = z + w * c✝;  a : Enc d (GS i) (‖p - pt (sX s i)‖ ^ 2);  b : 0 ≤ GS i 5
      --> c : GS i 5 ≤ ‖p - pt (sX s i)‖ ^ 2;  e : ‖p - pt (sX s i)‖ ^ 2 + GS i 5 ≤ 2 * GS i 6
      exact (a.cvx (tan_inv (pos_of_mul_pos_right (lt_of_le_of_lt (by linarith only [b,c,e]) t) Real.pi_pos.le) c e)).eq (by rw [Real.sqrt_sq (norm_nonneg _)])
    --> t : ¬GS i 6 < Real.pi * GS i 5
    --> ⊢ Enc d (fun c => ap (1 / √(2 * GS i 6)) 0 0 (GS i c) c) (1 / √(2 * GS i 6))
    · exact (gS i).1.app (by simp)
  have lF (i) : Enc d (LF i) _ := (g (fX s i)).1.lin (3*fA s i/2) (-fA s i^2)
  --> lF : ∀ (i : ℕ), Enc d (LF i) (3 * fA s i / 2 + -fA s i ^ 2 * ‖p - pt (fX s i)‖ ^ 2)
  have lW (i) (hi : i<nS s) (j) (hj : j<sC s i) : Enc d (LW (sO s i+j)) (wL s (sO s i+j)+wA s (sO s i+j)^2/2*‖p-pt (sX s i)‖^2) :=
    ((gS (wS s (sO s i+j))).1.lin (wL s (sO s i+j)) (wA s (sO s i+j)^2/2)).eq (by rw [(HW i hi j hj).1])
  have eM' := (((f.lin (cM s) (-kk)).add (eG.mul eQ)).add (Enc.sum fun i hi => (lF i).mul (eF i hi))).add
    (Enc.sum fun i hi => ((eC i hi).mul (eR i)).add (Enc.sum fun j hj => (lW i hi j hj).mul (eW i hi j hj)))
  have eM : Enc d M (MM s p r) := eM'
  refine ⟨f.pos c1, by linarith only [eK.pos c2], fun ne => (eM.pos c3).le.trans ?_⟩
  --> ne : ∀ (i : ℕ), p ≠ pt (sX s i)  ⊢ MM s p r ≤ MM s p fun i => 1 / ‖p - pt (sX s i)‖
  refine add_le_add le_rfl (sum_le_sum fun i hi => add_le_add ?_ le_rfl)
  --> i : ℕ;  hi : i ∈ range (nS s)  ⊢ CC s i p * r i ≤ CC s i p * (fun i => 1 / ‖p - pt (sX s i)‖) i
  rw [mem_range] at hi
  --> hi : i < nS s
  by_cases t : GS i 6<Real.pi*GS i 5 <;> simp only [r, t, if_true, if_false, le_refl]
  --> t : ¬GS i 6 < Real.pi * GS i 5  ⊢ CC s i p * (1 / √(2 * GS i 6)) ≤ CC s i p * (1 / ‖p - pt (sX s i)‖)
  apply mul_le_mul_of_nonneg_left
  --> ⊢ 1 / √(2 * GS i 6) ≤ 1 / ‖p - pt (sX s i)‖
  · exact one_div_le_one_div_of_le (norm_pos_iff.2 (sub_ne_zero.2 (ne i))) (Real.le_sqrt_of_sq_le (by linarith only [(gS i).2.1, (gS i).2.2.2]))
  --> ⊢ 0 ≤ CC s i p
  · rcases (c4 i hi).resolve_left t with q | q
    --> q : 58 ≤ i
    · obtain ⟨a,b⟩ := (HS i hi).1.resolve_left (not_lt.2 q)
      --> ha : |a✝| ≤ 1;  e0 : p.ofLp 0 = x + u * a✝;  hb : |b✝| ≤ 1;  e1 : p.ofLp 1 = y + v * b✝
      --> a : sZ s i = 0;  b : sW s i = 0
      simp only [CC, a, b, neg_zero, zero_mul, zero_add]
      --> ⊢ 0 ≤ ∑ j ∈ range (sC s i), wZ s (sO s i + j) * ee s i j p
      refine sum_nonneg fun j hj => ?_
      --> j : ℕ;  hj : j ∈ range (sC s i)  ⊢ 0 ≤ wZ s (sO s i + j) * ee s i j p
      obtain ⟨-,-,a,b,-⟩ := HW i hi j (mem_range.1 hj)
      --> ha : |a✝¹| ≤ 1;  e0 : p.ofLp 0 = x + u * a✝¹;  hb : |b✝¹| ≤ 1;  e1 : p.ofLp 1 = y + v * b✝¹
      --> a : 0 < wZ s (sO s i + j);  b : 0 ≤ wW s (sO s i + j)
      exact mul_nonneg a.le (mul_nonneg b (Real.exp_pos _).le)
    --> q : 0 < C i 3 - (|C i 0| + |C i 1| + |C i 2| + C i 4)
    · exact ((eC i hi).pos q).le
lemma half {p x u : ℝ} (h : |p-x|≤u) : |p-(x-u/2)|≤u/2 ∨ |p-(x+u/2)|≤u/2 := by grind
lemma tree_ok (H : TM.Facts) (hs : s<2) {n i} {x y z u v w : ℝ} {p : Space} (h : tree s n i x y z u v w≠0) (h0 : |p 0-x|≤u) (h1 : |p 1-y|≤v) (h2 : |p 2-z|≤w) : OK s p := by
  induction n generalizing i x y z u v w with
  --> h : tree s 0 i x y z u v w ≠ 0
  | zero => rw [tree, if_pos rfl] at h; /-> h : 0 ≠ 0 -/ exact (h rfl).elim
  | succ n ih =>
    --> ih : ∀ {i : ℕ} {x y z u v w : ℝ}, tree s n i x y z u v w ≠ 0 → |p.ofLp 0 - x| ≤ u → |p.ofLp 1 - y| ≤ v → |p.ofLp 2 - z| ≤ w → OK s p
    --> h : tree s (n + 1) i x y z u v w ≠ 0
    rw [tree, if_neg (Nat.succ_ne_zero n), Nat.add_sub_cancel] at h
    --> h : (if tA i = 0 then tree s n (tC i + 0) (x - u / 2) y z (u / 2) v w * tree s n (tC i + 1) (x + u / 2) y z (u / 2) v w else if tA i = 1 then tree s n (tC i + 0) x (y - v / 2) z u (v / 2) w * tree s n (tC i + 1) x (y + v / 2) z u (v / 2) w else if tA i = 2 then tree s n (tC i + 0) x y (z - w / 2) u v (w / 2) * tree s n (tC i + 1) x y (z + w / 2) u v (w / 2) else leaf s x y z u v w) ≠ 0
    split_ifs at h
    --> h✝ : tA i = 0
    --> h : tree s n (tC i + 0) (x - u / 2) y z (u / 2) v w * tree s n (tC i + 1) (x + u / 2) y z (u / 2) v w ≠ 0
    · exact (half h0).elim (ih (left_ne_zero_of_mul h) · h1 h2) (ih (right_ne_zero_of_mul h) · h1 h2)
    --> h✝¹ : ¬tA i = 0;  h✝ : tA i = 1
    --> h : tree s n (tC i + 0) x (y - v / 2) z u (v / 2) w * tree s n (tC i + 1) x (y + v / 2) z u (v / 2) w ≠ 0
    · exact (half h1).elim (ih (left_ne_zero_of_mul h) h0 · h2) (ih (right_ne_zero_of_mul h) h0 · h2)
    --> h✝² : ¬tA i = 0;  h✝¹ : ¬tA i = 1;  h✝ : tA i = 2
    --> h : tree s n (tC i + 0) x y (z - w / 2) u v (w / 2) * tree s n (tC i + 1) x y (z + w / 2) u v (w / 2) ≠ 0
    · exact (half h2).elim (ih (left_ne_zero_of_mul h) h0 h1) (ih (right_ne_zero_of_mul h) h0 h1)
    --> h✝² : ¬tA i = 0;  h✝¹ : ¬tA i = 1;  h✝ : ¬tA i = 2;  h : leaf s x y z u v w ≠ 0
    · exact leaf_ok H hs h h0 h1 h2
lemma cover (g : ℕ → ℝ) (x : ℝ) (n) (a : g 0<x) (b : x≤g n) : ∃ i<n, |x-(g (i+1)+g i)/2|≤(g (i+1)-g i)/2 := by
  induction n with
  --> b : x ≤ g 0  ⊢ ∃ i < 0, |x - (g (i + 1) + g i) / 2| ≤ (g (i + 1) - g i) / 2
  | zero => linarith
  | succ n ih =>
    --> ih : x ≤ g n → ∃ i < n, |x - (g (i + 1) + g i) / 2| ≤ (g (i + 1) - g i) / 2;  b : x ≤ g (n + 1)
    --> ⊢ ∃ i < n + 1, |x - (g (i + 1) + g i) / 2| ≤ (g (i + 1) - g i) / 2
    by_cases h : x≤g n
    --> h : x ≤ g n
    · obtain ⟨i,p,q⟩ := ih h; /-> i : ℕ;  p : i < n;  q : |x - (g (i + 1) + g i) / 2| ≤ (g (i + 1) - g i) / 2 -/ exact ⟨i, by omega, q⟩
    --> h : ¬x ≤ g n
    · exact ⟨n, by omega, abs_le.2 ⟨by linarith, by linarith⟩⟩
lemma tiny {a r : ℝ} (ha : 0.001<a) (hr : 1e12≤r) : Real.exp (-a*r^2)≤1e-30 ∧ r^2*Real.exp (-a*r^2)≤1e-30 := by
  have s : 1e24≤r^2 := by nlinarith
  generalize r^2 = t at *
  --> t : ℝ;  s : 1e24 ≤ t  ⊢ Real.exp (-a * t) ≤ 1e-30 ∧ t * Real.exp (-a * t) ≤ 1e-30
  have t0 : 0<t := by linarith
  have b := (Real.pow_div_factorial_le_exp (t/1000) (by positivity) 3).trans (Real.exp_le_exp.2 (show t/1000≤a*t by nlinarith))
  --> b : (t / 1000) ^ 3 / ↑(Nat.factorial 3) ≤ Real.exp (a * t)
  norm_num [Nat.factorial] at b
  --> b : (t / 1000) ^ 3 / 6 ≤ Real.exp (a * t)
  have c : t*1e24^2≤t*t^2 := by gcongr
  have : t*Real.exp (-a*t)≤1e-30 := by
    rw [neg_mul, Real.exp_neg, mul_inv_le_iff₀ (Real.exp_pos _)]; /-> ⊢ t ≤ 1e-30 * Real.exp (a * t) -/ linarith
  exact ⟨(le_mul_of_one_le_left (Real.exp_pos _).le (by linarith)).trans this, this⟩
lemma sle {n} {f : ℕ → ℝ} (e : ℝ) (he : 0≤e) (hn : n≤1000) (h : ∀ i<n, f i≤e) : ∑ i ∈ range n, f i≤1000*e :=
  (sum_le_sum fun i hi => h i (mem_range.1 hi)).trans (by simp only [sum_const, card_range, nsmul_eq_mul]; gcongr; /-> ⊢ ↑n ≤ 1000 -/ exact_mod_cast hn)
lemma sge {n} {f : ℕ → ℝ} (e : ℝ) (he : 0≤e) (hn : n≤1000) (h : ∀ i<n, -f i≤e) : -∑ i ∈ range n, f i≤1000*e := by
  simpa using sle e he hn h
lemma far_ok (H : TM.Facts) (hs : s<2) {p : Space} (k) (h : 2e12 < |p k|) : OK s p := by
  obtain ⟨⟨m0,m1,m2,n1,n2⟩,HF,HQ,HS,HW⟩ := H.1 s hs
  --> m0 : 0 < mU s;  m1 : 2 * mU s / √Real.pi < 10;  m2 : 1e-5 < cM s;  n1 : nS s ≤ 1000;  n2 : nF s ≤ 1000
  --> HF : ∀ i < nF s, 1e-3 < fA s i ∧ fA s i < 10000 ∧ |fW s i| ≤ 100 ∧ |fX s i 0| ≤ 1000 ∧ |fX s i 1| ≤ 1000 ∧ |fX s i 2| ≤ 1000
  --> HQ : ∀ i < nQ s, 0 ≤ qW s i
  --> HS : ∀ i < nS s, (i < 58 ∨ sZ s i = 0 ∧ sW s i = 0) ∧ sC s i ≤ 1000 ∧ sZ s i ≤ 10 ∧ -1 ≤ sW s i ∧ |sX s i 0| ≤ 1000 ∧ |sX s i 1| ≤ 1000 ∧ |sX s i 2| ≤ 1000
  --> HW : ∀ i < nS s, ∀ j < sC s i, wS s (sO s i + j) = i ∧ 1e-3 < wA s (sO s i + j) ∧ 0 < wZ s (sO s i + j) ∧ 0 ≤ wW s (sO s i + j) ∧ wW s (sO s i + j) ≤ 100 ∧ -100000 ≤ wL s (sO s i + j)
  have D {X : ℕ → ℝ} (b : |X 0|≤1000 ∧ |X 1|≤1000 ∧ |X 2|≤1000) : 1e12≤‖p-pt X‖ := by
    have a : |p k-pt X k|≤‖p-pt X‖ := PiLp.norm_apply_le (p-pt X) k
    have c : |pt X k|≤1000 := by fin_cases k <;> simp [pt, b]
    linarith [abs_sub_abs_le_abs_sub (p k) (pt X k)]
  have g0 (a c) : 0≤ga a c p := (Real.exp_pos _).le
  have f : |FF s p|≤1000*(100*1e-30) := (abs_sum_le_sum_abs _ _).trans (sle _ (by norm_num) n2 fun i hi => by
    --> i : ℕ;  hi : i < nF s  ⊢ |fW s i * ga (fA s i) (pt (fX s i)) p| ≤ 100 * 1e-30
    obtain ⟨a,b,c,d⟩ := HF i hi
    --> a : 1e-3 < fA s i;  b : fA s i < 10000;  c : |fW s i| ≤ 100
    --> d : |fX s i 0| ≤ 1000 ∧ |fX s i 1| ≤ 1000 ∧ |fX s i 2| ≤ 1000
    rw [abs_mul, abs_of_nonneg (g0 _ _)]; /-> ⊢ |fW s i| * ga (fA s i) (pt (fX s i)) p ≤ 100 * 1e-30 -/ exact mul_le_mul c (tiny a (D d)).1 (g0 _ _) (by norm_num))
  obtain ⟨f1,f2⟩ := abs_le.1 f
  --> f1 : -(1000 * (100 * 1e-30)) ≤ FF s p;  f2 : FF s p ≤ 1000 * (100 * 1e-30)
  have f0 : 0<0.0000001+FF s p := by linarith
  have l : -LL s p≤1000*(100*1e-21) := sge _ (by norm_num) n2 fun i hi => by
    --> i : ℕ;  hi : i < nF s
    --> ⊢ -((3 * fA s i / 2 + -fA s i ^ 2 * ‖p - pt (fX s i)‖ ^ 2) * (fW s i * ga (fA s i) (pt (fX s i)) p)) ≤ 100 * 1e-21
    obtain ⟨a,b,c,d⟩ := HF i hi
    --> a : 1e-3 < fA s i;  b : fA s i < 10000;  c : |fW s i| ≤ 100
    --> d : |fX s i 0| ≤ 1000 ∧ |fX s i 1| ≤ 1000 ∧ |fX s i 2| ≤ 1000
    obtain ⟨t1,t2⟩ := tiny a (D d)
    --> t1 : Real.exp (-fA s i * ‖p - pt (fX s i)‖ ^ 2) ≤ 1e-30
    --> t2 : ‖p - pt (fX s i)‖ ^ 2 * Real.exp (-fA s i * ‖p - pt (fX s i)‖ ^ 2) ≤ 1e-30
    have a0 : 0<fA s i := by linarith
    have e0 := g0 (fA s i) (pt (fX s i))
    --> e0 : 0 ≤ ga (fA s i) (pt (fX s i)) p
    unfold ga at e0 ⊢
    --> e0 : 0 ≤ Real.exp (-fA s i * ‖p - pt (fX s i)‖ ^ 2)
    --> ⊢ -(… * (fW s i * Real.exp (-fA s i * ‖p - pt (fX s i)‖ ^ 2))) ≤ 100 * 1e-21
    generalize Real.exp _ = e at t1 t2 e0 ⊢
    --> e : ℝ;  t1 : e ≤ 1e-30;  t2 : ‖p - pt (fX s i)‖ ^ 2 * e ≤ 1e-30;  e0 : 0 ≤ e
    --> ⊢ -((3 * fA s i / 2 + -fA s i ^ 2 * ‖p - pt (fX s i)‖ ^ 2) * (fW s i * e)) ≤ 100 * 1e-21
    have u : |3*fA s i/2*e-fA s i^2*(‖p-pt (fX s i)‖^2*e)| ≤ 3*10000/2*1e-30+10000^2*1e-30 := (abs_sub _ _).trans (by
      --> ⊢ |3 * fA s i / 2 * e| + |fA s i ^ 2 * (‖p - pt (fX s i)‖ ^ 2 * e)| ≤ 3 * 10000 / 2 * 1e-30 + 10000 ^ 2 * 1e-30
      rw [abs_of_nonneg (by positivity), abs_of_nonneg (by positivity)]; /-> ⊢ 3 * fA s i / 2 * e + fA s i ^ 2 * (‖p - pt (fX s i)‖ ^ 2 * e) ≤ 3 * 10000 / 2 * 1e-30 + 10000 ^ 2 * 1e-30 -/ gcongr)
    have v := mul_le_mul c u (abs_nonneg _) (by norm_num)
    --> v : |fW s i| * |3 * fA s i / 2 * e - fA s i ^ 2 * (‖p - pt (fX s i)‖ ^ 2 * e)| ≤ 100 * (3 * 10000 / 2 * 1e-30 + 10000 ^ 2 * 1e-30)
    rw [← abs_mul] at v; /-> v : |fW s i * (3 * fA s i / 2 * e - …)| ≤ … -/ linarith [(abs_le.1 v).1]
  have e (i) (hi : i<nS s) (j) (hj : j<sC s i) : 0≤ee s i j p ∧ ee s i j p≤100*1e-30 := by
    obtain ⟨-,a,-,b,c,-⟩ := HW i hi j hj
    --> a : 1e-3 < wA s (sO s i + j);  b : 0 ≤ wW s (sO s i + j);  c : wW s (sO s i + j) ≤ 100
    exact ⟨mul_nonneg b (g0 _ _), mul_le_mul c (tiny a (D (HS i hi).2.2.2.2)).1 (g0 _ _) (by norm_num)⟩
  have kk : KK s p≤1000*(1000*(100*1e-30)) := sle _ (by norm_num) n1 fun i hi => sle _ (by norm_num) (HS i hi).2.1 fun j hj => (e i hi j hj).2
  refine ⟨f0, by linarith, fun _ => ?_⟩
  --> x✝ : ∀ (i : ℕ), p ≠ pt (sX s i)  ⊢ 0 ≤ MM s p fun i => 1 / ‖p - pt (sX s i)‖
  have q : 0≤√(0.0000001+FF s p)*QQ s p := mul_nonneg (Real.sqrt_nonneg _) (mul_nonneg zero_le_two (sum_nonneg fun i hi => mul_nonneg (HQ i (mem_range.1 hi)) (softCoulomb_nonneg m0.le _)))
  have r := sge (f := fun i => CC s i p*(1/‖p-pt (sX s i)‖)+SS s i p) 1e-11 (by norm_num) n1 fun i hi => by
    --> i : ℕ;  hi : i < nS s  ⊢ -(CC s i p * (1 / ‖p - pt (sX s i)‖) + SS s i p) ≤ 1e-11
    obtain ⟨-,a,b,c,d⟩ := HS i hi
    --> a : sC s i ≤ 1000;  b : sZ s i ≤ 10;  c : -1 ≤ sW s i
    --> d : |sX s i 0| ≤ 1000 ∧ |sX s i 1| ≤ 1000 ∧ |sX s i 2| ≤ 1000
    have u : -SS s i p≤1000*1e-20 := sge _ (by norm_num) a fun j hj => by
      --> j : ℕ;  hj : j < sC s i
      --> ⊢ -((wL s (sO s i + j) + wA s (sO s i + j) ^ 2 / 2 * ‖p - pt (sX s i)‖ ^ 2) * ee s i j p) ≤ 1e-20
      obtain ⟨e1,e2⟩ := e i hi j hj
      --> e1 : 0 ≤ ee s i j p;  e2 : ee s i j p ≤ 100 * 1e-30
      linarith [mul_le_mul_of_nonneg_right (HW i hi j hj).2.2.2.2.2 e1, mul_nonneg (sq_nonneg (wA s (sO s i+j)*‖p-pt (sX s i)‖)) e1]
    have v : -2≤CC s i p := by
      have := sum_nonneg fun j hj => mul_nonneg (HW i hi j (mem_range.1 hj)).2.2.1.le (e i hi j (mem_range.1 hj)).1
      --> this : 0 ≤ ∑ i_1 ∈ range (sC s i), wZ s (sO s i + i_1) * ee s i i_1 p
      unfold CC; /-> ⊢ -2 ≤ sW s i + -sZ s i * (1e-7 + FF s p) + ∑ j ∈ range (sC s i), wZ s (sO s i + j) * ee s i j p -/ linarith [mul_le_mul_of_nonneg_right b f0.le]
    linarith [mul_le_mul_of_nonneg_right v (by positivity : 0≤1/‖p-pt (sX s i)‖), one_div_le_one_div_of_le (by norm_num) (D d)]
  --> r : -∑ i ∈ range (nS s), (CC s i p * (1 / ‖p - pt (sX s i)‖) + SS s i p) ≤ 1000 * 1e-11
  unfold MM; /-> ⊢ 0 ≤ cM s + -(2 * mU s / √Real.pi) * (1e-7 + FF s p) + √(1e-7 + FF s p) * QQ s p + LL s p + ∑ i ∈ range (nS s), (CC s i p * (fun i => 1 / ‖p - pt (sX s i)‖) i + SS s i p) -/ linarith [mul_le_mul_of_nonneg_right m1.le f0.le]
lemma all_ok (H : TM.Facts) (hs : s<2) (p : Space) : OK s p := by
  by_cases h : ∃ k, 2e12 < |p k|
  --> h : ∃ k, 2e12 < |p.ofLp k|
  · exact h.elim (far_ok H hs)
  --> h : ¬∃ k, 2e12 < |p.ofLp k|
  push Not at h
  --> h : ∀ (k : Fin 3), |p.ofLp k| ≤ 2e12
  have c (k : Fin 3) := cover (gR k) (p k) 16 (by linarith [(H.2.1 k k.2).1, (abs_le.1 (h k)).1]) (by linarith [(H.2.1 k k.2).2, (abs_le.1 (h k)).2])
  --> c : ∀ (k : Fin 3), ∃ i < 16, |p.ofLp k - (gR (↑k) (i + 1) + gR (↑k) i) / 2| ≤ (gR (↑k) (i + 1) - gR (↑k) i) / 2
  obtain ⟨i,hi,a⟩ := c 0; obtain ⟨j,hj,b⟩ := c 1; obtain ⟨k,hk,c⟩ := c 2
  --> i : ℕ;  hi : i < 16
  --> a : |p.ofLp 0 - (gR (↑0) (i + 1) + gR (↑0) i) / 2| ≤ (gR (↑0) (i + 1) - gR (↑0) i) / 2;  j : ℕ
  --> hj : j < 16;  b : |p.ofLp 1 - (gR (↑1) (j + 1) + gR (↑1) j) / 2| ≤ (gR (↑1) (j + 1) - gR (↑1) j) / 2
  --> k : ℕ;  hk : k < 16
  --> c : |p.ofLp 2 - (gR (↑2) (k + 1) + gR (↑2) k) / 2| ≤ (gR (↑2) (k + 1) - gR (↑2) k) / 2
  obtain ⟨n,e⟩ : ∃ n, n=i*512+j*32+k*2+s := ⟨_,rfl⟩
  have t := H.2.2.1 n (by omega)
  --> t : top (n % 2) (n / 512) (n / 32 % 16) (n / 2 % 16) ≠ 0
  rw [show n%2=s by omega, show n/512=i by omega, show n/32%16=j by omega, show n/2%16=k by omega, Numerics.top] at t
  --> t : tree s 400 (((i * 16 + j) * 16 + k) * 2 + s) ((gR 0 (i + 1) + gR 0 i) / 2) ((gR 1 (j + 1) + gR 1 j) / 2) ((gR 2 (k + 1) + gR 2 k) / 2) ((gR 0 (i + 1) - gR 0 i) / 2) ((gR 1 (j + 1) - gR 1 j) / 2) ((gR 2 (k + 1) - gR 2 k) / 2) ≠ 0
  exact tree_ok H hs t a b c
lemma lapF (s p) : LL s p = -lap (FF s) p/4 := by
  have k (v) (g : ℕ → Space → ℝ) (h : ∀ i, Differentiable ℝ (g i)) : pd v (fun p => ∑ i ∈ range (nF s), fW s i*g i p) = fun p => ∑ i ∈ range (nF s), fW s i*pd v (g i) p := by
    ext p; rw [pd_sum _ fun i _ => (h i p).const_mul _]; /-> ⊢ ∑ i ∈ range (nF s), pd v (fun y => fW s i * g i y) p = ∑ i ∈ range (nF s), fW s i * pd v (g i) p -/ simp (disch := fun_prop) only [pd_const_mul]
  have : lap (FF s) p = ∑ i ∈ range (nF s), fW s i*lap (ga (fA s i) (pt (fX s i))) p := by
    simp only [lap, mul_sum]; rw [sum_comm]; refine sum_congr rfl fun j _ => ?_
    --> j : Fin 3;  x✝ : j ∈ univ
    --> ⊢ pd (unit j) (pd (unit j) (FF s)) p = ∑ x ∈ range (nF s), fW s x * pd (unit j) (pd (unit j) (ga (fA s x) (pt (fX s x)))) p
    unfold FF; /-> ⊢ pd (unit j) (pd (unit j) fun p => ∑ i ∈ range (nF s), fW s i * ga (fA s i) (pt (fX s i)) p) p = … -/ rw [k _ _ fun i => ga_diff _ _, k _ _ fun i => (spd (ga_smooth _ _) _).differentiable (by simp)]
  rw [this, ← sum_neg_distrib, sum_div]; /-> ⊢ LL s p = ∑ i ∈ range (nF s), -(fW s i * lap (ga (fA s i) (pt (fX s i))) p) / 4 -/ exact sum_congr rfl fun i _ => by rw [ga_lap]; /-> i : ℕ;  x✝ : i ∈ range (nF s)  ⊢ (3 * fA s i / 2 + -fA s i ^ 2 * ‖p - pt (fX s i)‖ ^ 2) * (fW s i * ga (fA s i) (pt (fX s i)) p) = -(fW s i * ((4 * fA s i ^ 2 * ‖p - pt (fX s i)‖ ^ 2 - 6 * fA s i) * ga (fA s i) (pt (fX s i)) p)) / 4 -/ ring
lemma side (H : TM.Facts) (hs : s<2) {L L'} (hL : ∀ y, 0≤VV L y)
    (v1 : ∀ y, ∑ i ∈ range (nS s), sZ s i/‖y-pt (sX s i)‖ = VV L y)
    (v2 : ∀ y, ∑ i ∈ range (nS s), sW s i/‖y-pt (sX s i)‖ = VV L' y-VV L y) :
    (molecule 216 108 L').groundEnergy ≤ (molecule 216 108 L).groundEnergy + cost s + nuclearRepulsion L' - nuclearRepulsion L := by
  obtain ⟨⟨m0,-⟩,HF,-,-,HW⟩ := H.1 s hs
  --> m0 : 0 < mU s
  --> HF : ∀ i < nF s, 1e-3 < fA s i ∧ fA s i < 10000 ∧ |fW s i| ≤ 100 ∧ |fX s i 0| ≤ 1000 ∧ |fX s i 1| ≤ 1000 ∧ |fX s i 2| ≤ 1000
  --> HW : ∀ i < nS s, ∀ j < sC s i, wS s (sO s i + j) = i ∧ 1e-3 < wA s (sO s i + j) ∧ 0 < wZ s (sO s i + j) ∧ 0 ≤ wW s (sO s i + j) ∧ wW s (sO s i + j) ≤ 100 ∧ -100000 ≤ wL s (sO s i + j)
  have M := master (N := 216) (up := 108) (L' := L') hL (F := FF s) (m := cM s) 0.0000001 (by unfold FF; /-> ⊢ ContDiff ℝ ↑⊤ fun p => ∑ i ∈ range (nF s), fW s i * ga (fA s i) (pt (fX s i)) p -/ fun_prop)
    (Trial.sum _ fun i hi => (ga_trial (by linarith [(HF i (mem_range.1 hi)).1]) _).const_mul _) m0.le (nQ s) (qW s) (fun i => pt (qX s i)) (fun i => pt (sX s i))
    (fun ψ h p n => LB.sum fun i hi => LB.sum fun j hj => (win (lt_trans (by norm_num) (HW i hi j hj).2.1) (HW i hi j hj).2.2.1 (pt (sX s i)) (wN s (sO s i+j)) h p n).mul (HW i hi j hj).2.2.2.1)
    fun y => ⟨(all_ok H hs y).1, (all_ok H hs y).2.1, fun ne => by
      --> y : Space;  ne : ∀ (i : ℕ), y ≠ pt (sX s i)
      --> ⊢ 0 ≤ ∑ j ∈ range (nS s), ∑ j_1 ∈ range (sC s j), wW s (sO s j + j_1) * wpot (wA s (sO s j + j_1)) (wZ s (sO s j + j_1)) (wN s (sO s j + j_1)) (pt (sX s j)) y - lap (FF s) y / 4 + cM s + VV L' y - VV L y + (2 * (√(1e-7 + FF s y) * ∑ a ∈ range (nQ s), qW s a * softCoulomb (mU s) ‖y - pt (qX s a)‖) - (1e-7 + FF s y) * (2 * mU s / √Real.pi) - (1e-7 + FF s y) * VV L y)
      have a := (all_ok H hs y).2.2 ne
      --> a : 0 ≤ MM s y fun i => 1 / ‖y - pt (sX s i)‖
      have e (i) : ∑ j ∈ range (sC s i), wW s (sO s i+j)*wpot (wA s (sO s i+j)) (wZ s (sO s i+j)) (wN s (sO s i+j)) (pt (sX s i)) y = CC s i y*(1/‖y-pt (sX s i)‖)+SS s i y - sW s i/‖y-pt (sX s i)‖+(0.0000001+FF s y)*(sZ s i/‖y-pt (sX s i)‖) := by
        trans (∑ j ∈ range (sC s i), wZ s (sO s i+j)*ee s i j y)/‖y-pt (sX s i)‖+SS s i y
        --> ⊢ … = (∑ j ∈ range (sC s i), wZ s (sO s i + j) * ee s i j y) / ‖y - pt (sX s i)‖ + SS s i y
        · rw [SS, sum_div, ← sum_add_distrib]; /-> ⊢ … = ∑ x ∈ range (sC s i), (wZ s (sO s i + x) * ee s i x y / ‖y - pt (sX s i)‖ + (wL s (sO s i + x) + wA s (sO s i + x) ^ 2 / 2 * ‖y - pt (sX s i)‖ ^ 2) * ee s i x y) -/ exact sum_congr rfl fun j _ => by simp only [wpot, ee, wL]; /-> j : ℕ;  x✝ : j ∈ range (sC s i)  ⊢ (long) -/ ring
        --> ⊢ (∑ j ∈ range (sC s i), wZ s (sO s i + j) * ee s i j y) / ‖y - pt (sX s i)‖ + SS s i y = …
        · unfold CC; /-> ⊢ … = (sW s i + -sZ s i * (1e-7 + FF s y) + ∑ j ∈ range (sC s i), wZ s (sO s i + j) * ee s i j y) * (1 / ‖y - pt (sX s i)‖) + SS s i y - sW s i / ‖y - pt (sX s i)‖ + … -/ ring
      simp only [e, MM, QQ, lapF, sum_add_distrib, sum_sub_distrib, ← mul_sum, v1, v2] at a ⊢
      --> a : 0 ≤ cM s + -(2 * mU s / √Real.pi) * (1e-7 + FF s y) + √(1e-7 + FF s y) * (2 * ∑ i ∈ range (nQ s), qW s i * softCoulomb (mU s) ‖y - pt (qX s i)‖) + -lap (FF s) y / 4 + (∑ x ∈ range (nS s), CC s x y * (1 / ‖y - pt (sX s x)‖) + ∑ x ∈ range (nS s), SS s x y)
      --> ⊢ 0 ≤ ∑ x ∈ range (nS s), CC s x y * (1 / ‖y - pt (sX s x)‖) + ∑ x ∈ range (nS s), SS s x y - (VV L' y - VV L y) + (1e-7 + FF s y) * VV L y - lap (FF s) y / 4 + cM s + VV L' y - VV L y + …
      linarith⟩
  --> M : (molecule 216 108 L').groundEnergy ≤ (molecule 216 108 L).groundEnergy + (∑ j ∈ range (nS s), ∑ j_1 ∈ range (sC s j), wW s (sO s j + j_1) * (2 * trc (wA s (sO s j + j_1)) (wZ s (sO s j + j_1)) (wN s (sO s j + j_1))) + ↑216 * cM s + ∑ a ∈ range (nQ s), ∑ b ∈ range (nQ s), qW s a * softCoulomb (mU s) ‖pt (qX s a) - pt (qX s b)‖ * qW s b) + nuclearRepulsion L' - nuclearRepulsion L
  simp only [softCoulomb_eq_boys, nsq, Nat.cast_ofNat] at M
  --> M : (molecule 216 108 L').groundEnergy ≤ (molecule 216 108 L).groundEnergy + (… + 216 * cM s + ∑ x ∈ range (nQ s), ∑ x_1 ∈ range (nQ s), qW s x * (2 * mU s / √Real.pi * boys 0 (mU s ^ 2 * (((pt (qX s x)).ofLp 0 - (pt (qX s x_1)).ofLp 0) ^ 2 + ((pt (qX s x)).ofLp 1 - (pt (qX s x_1)).ofLp 1) ^ 2 + ((pt (qX s x)).ofLp 2 - (pt (qX s x_1)).ofLp 2) ^ 2))) * qW s x_1) + nuclearRepulsion L' - nuclearRepulsion L
  exact M
end PP
end
end

-- Module Fin
def Fin.Facts : Prop :=
  (((58 : ℕ) ≤ (Numerics.«nS» (0 : ℕ))) ∧ ((58 : ℕ) ≤ (Numerics.«nS» (1 : ℕ)))) ∧
  (((((Numerics.«cost» (0 : ℕ)) + (Numerics.«rep» (1 : ℕ))) - (Numerics.«rep» (0 : ℕ)))) < (14.991 : ℝ)) ∧
  (((((Numerics.«cost» (1 : ℕ)) + (Numerics.«rep» (0 : ℕ))) - (Numerics.«rep» (1 : ℕ)))) < (14.982 : ℝ)) ∧
  True
section
namespace PP
open QM Finset Numerics
set_option maxRecDepth 100000
set_option maxHeartbeats 4000000
lemma l0 : nucleiOf 57 (sZ 0) (sX 0) = moved := by
  simp [nucleiOf, List.range_succ, moved, sZ, sX]
  norm_num [lit0, lit1, lit2, lit3]
lemma l1 : nucleiOf 57 (sZ 1) (sX 1) = nuclei := by
  simp [nucleiOf, List.range_succ, nuclei, sZ, sX]
  norm_num [lit0, lit1, lit2, lit3]
lemma vv (n Z X y) : VV (nucleiOf n Z X) y = ∑ i ∈ range n, Z i/‖y-pt (X i)‖ := by
  simp only [VV, nucleiOf, List.map_map]; /-> ⊢ (List.map ((fun n => n.1 / ‖y - n.2‖) ∘ fun a => (Z a, !₂[X a 0, X a 1, X a 2])) (List.range n)).sum = ∑ i ∈ range n, Z i / ‖y - pt (X i)‖ -/ rfl
lemma side2 (H : TM.Facts) {s t} (st : s=0 ∧ t=1 ∨ s=1 ∧ t=0) (n : 58≤nS s) :
    (molecule 216 108 (nucleiOf 57 (sZ t) (sX t))).groundEnergy ≤ (molecule 216 108 (nucleiOf 57 (sZ s) (sX s))).groundEnergy + cost s + rep t - rep s := by
  have hs : s<2 := by omega
  have r (s) : rep s = nuclearRepulsion (nucleiOf 57 (sZ s) (sX s)) := by rw [nuclearRepulsion_nucleiOf, rep]
  have z (i) (a : i ∈ range (nS s)) (b : i ∉ range 58) := ((H.1 s hs).2.2.2.1 i (mem_range.1 a)).1.resolve_left (mt mem_range.2 b)
  --> z : ∀ i ∈ range (nS s), i ∉ range 58 → sZ s i = 0 ∧ sW s i = 0
  rw [r, r]; apply side H hs <;> intro y <;> simp only [vv]
  --> y : Space  ⊢ 0 ≤ ∑ i ∈ range 57, sZ s i / ‖y - pt (sX s i)‖
  · refine sum_nonneg fun i hi => div_nonneg ?_ (norm_nonneg _)
    --> i : ℕ;  hi : i ∈ range 57  ⊢ 0 ≤ sZ s i
    rw [mem_range] at hi; /-> hi : i < 57 -/ interval_cases i <;> norm_num [sZ, lit0]
  --> y : Space
  --> ⊢ ∑ i ∈ range (nS s), sZ s i / ‖y - pt (sX s i)‖ = ∑ i ∈ range 57, sZ s i / ‖y - pt (sX s i)‖
  · rw [← sum_subset (range_mono n) (fun i a b => by rw [(z i a b).1, zero_div]), sum_range_succ, show sZ s 57=0 by norm_num [sZ, lit0], zero_div, add_zero]
  --> y : Space
  --> ⊢ ∑ i ∈ range (nS s), sW s i / ‖y - pt (sX s i)‖ = ∑ i ∈ range 57, sZ t i / ‖y - pt (sX t i)‖ - ∑ i ∈ range 57, sZ s i / ‖y - pt (sX s i)‖
  · rw [← sum_subset (range_mono n) (fun i a b => by rw [(z i a b).2, zero_div]), ← sum_sub_distrib]
    --> ⊢ ∑ x ∈ range 58, sW s x / ‖y - pt (sX s x)‖ = ∑ x ∈ range 57, (sZ t x / ‖y - pt (sX t x)‖ - sZ s x / ‖y - pt (sX s x)‖)
    have : lit0 51=1 := by norm_num [lit0]
    simp only [sum_range_succ]
    rcases st with ⟨rfl,rfl⟩ | ⟨rfl,rfl⟩ <;> simp [sW, sZ, pt, sX, this] <;> ring
lemma fin (H : TM.Facts) (h : Fin.Facts) : Claim (-14.991) ∧ ¬Claim (14.982) := by
  obtain ⟨n,c,d,-⟩ := h
  --> n : 58 ≤ nS 0 ∧ 58 ≤ nS 1;  c : cost 0 + rep 1 - rep 0 < 14.991;  d : cost 1 + rep 0 - rep 1 < 14.982
  have a := side2 H (.inl ⟨rfl,rfl⟩) n.1
  --> a : (molecule 216 108 (nucleiOf 57 (sZ 1) (sX 1))).groundEnergy ≤ (molecule 216 108 (nucleiOf 57 (sZ 0) (sX 0))).groundEnergy + cost 0 + rep 1 - rep 0
  have b := side2 H (.inr ⟨rfl,rfl⟩) n.2
  --> b : (molecule 216 108 (nucleiOf 57 (sZ 0) (sX 0))).groundEnergy ≤ (molecule 216 108 (nucleiOf 57 (sZ 1) (sX 1))).groundEnergy + cost 1 + rep 0 - rep 1
  rw [l0, l1] at a b
  --> a : (molecule 216 108 nuclei).groundEnergy ≤ (molecule 216 108 moved).groundEnergy + cost 0 + rep 1 - rep 0
  --> b : (molecule 216 108 moved).groundEnergy ≤ (molecule 216 108 nuclei).groundEnergy + cost 1 + rep 0 - rep 1
  unfold Claim quantity
  --> ⊢ -14.991 ≤ (molecule 216 108 moved).groundEnergy - (molecule 216 108 nuclei).groundEnergy ∧ ¬14.982 ≤ (molecule 216 108 moved).groundEnergy - (molecule 216 108 nuclei).groundEnergy
  exact ⟨by linarith, by linarith⟩
end PP
end

-- Module Main
theorem Facts.TM (h : _root_.Facts) : TM.Facts :=
  ⟨h.1, h.2.1, h.2.2.1, trivial⟩
theorem Facts.Fin (h : _root_.Facts) : Fin.Facts :=
  ⟨h.2.2.2.1, h.2.2.2.2.1, h.2.2.2.2.2.1, trivial⟩
section
theorem main : Facts → Claim (-14.991) ∧ ¬Claim (14.982) := fun h => PP.fin h.TM h.Fin
end
```
